# Energy of BH₃³⁺ in a planar arrangement: bounds proved in Lean

## Problem

I want rigorous lower and upper bounds on the ground-state energy of BH₃³⁺ in a planar arrangement, in hartree. It has 5 electrons, whose total spin is free. The Hamiltonian is the nonrelativistic Coulomb one, with fixed point nuclei, and the energy includes their repulsion. The Lean file below gives their positions in bohr.

## Result

The exact value is between -49.1132 and -24.0203. The bounds differ by 51% of the size of the lower one.

## The claim in Lean 4

```lean
import Mathlib

open MeasureTheory

abbrev Space := EuclideanSpace ℝ (Fin 3)

/-- `N` quantum particles: their masses, their potential energy, and a condition on their wave function. -/
structure Particles (N : ℕ) where
  mass : Fin N → ℝ
  potential : (Fin N → Space) → ℝ
  Allowed : ((Fin N → Space) → ℝ) → Prop

def Particles.IsState {N : ℕ} (S : Particles N) (ψ : (Fin N → Space) → ℝ) : Prop :=
  ContDiff ℝ (⊤ : ℕ∞) ψ ∧ HasCompactSupport ψ ∧ S.Allowed ψ ∧ ∫ x, ψ x ^ 2 = 1

noncomputable def kinetic {N : ℕ} (mass : Fin N → ℝ) (ψ : (Fin N → Space) → ℝ)
    (x : Fin N → Space) : ℝ :=
  ∑ i, ∑ k, fderiv ℝ ψ x (Pi.single i (EuclideanSpace.single k 1)) ^ 2 / (2 * mass i)

noncomputable def Particles.energy {N : ℕ} (S : Particles N) (ψ : (Fin N → Space) → ℝ) : ℝ :=
  ∫ x, (kinetic S.mass ψ x + S.potential x * ψ x ^ 2)

noncomputable def Particles.groundEnergy {N : ℕ} (S : Particles N) : ℝ :=
  sInf (S.energy '' {ψ | S.IsState ψ})

/-- The Pauli principle for electrons, of which the first `up` have spin up and the rest spin down. -/
def Pauli {N : ℕ} (up : ℕ) (ψ : (Fin N → Space) → ℝ) : Prop :=
  ∀ i j : Fin N, i ≠ j → (i.val < up ↔ j.val < up) → ∀ x, ψ (x ∘ Equiv.swap i j) = -ψ x

/-- The Coulomb energy of electrons at `x`, among nuclei given as (charge, position). -/
noncomputable def coulomb {N : ℕ} (nuclei : List (ℝ × Space)) (x : Fin N → Space) : ℝ :=
  ∑ i, ((∑ j ∈ Finset.Iio i, 1 / ‖x i - x j‖) - (nuclei.map fun n => n.1 / ‖x i - n.2‖).sum)

/-- The Coulomb repulsion of the nuclei, with each pair counted once. -/
noncomputable def nuclearRepulsion : List (ℝ × Space) → ℝ
  | [] => 0
  | n :: rest => (rest.map fun m => n.1 * m.1 / ‖n.2 - m.2‖).sum + nuclearRepulsion rest

/-- `N` electrons, `up` of them with spin up, among fixed nuclei. -/
noncomputable def molecule (N up : ℕ) (nuclei : List (ℝ × Space)) : Particles N where
  mass _ := 1
  potential x := coulomb nuclei x + nuclearRepulsion nuclei
  Allowed := Pauli up

/-- The same particles, with a further condition on their wave function. -/
def Particles.restrict {N : ℕ} (S : Particles N) (P : ((Fin N → Space) → ℝ) → Prop) : Particles N :=
  { S with Allowed := fun ψ => S.Allowed ψ ∧ P ψ }

/-- The same particles, with `V` added to their potential energy. -/
def Particles.perturb {N : ℕ} (S : Particles N) (V : (Fin N → Space) → ℝ) : Particles N :=
  { S with potential := fun x => S.potential x + V x }

/-- The energy levels, by the min-max principle. They are counted from 0, with multiplicity. -/
noncomputable def Particles.level {N : ℕ} (S : Particles N) (k : ℕ) : ℝ :=
  sInf {E | ∃ ψ : Fin (k + 1) → (Fin N → Space) → ℝ, ∀ c : Fin (k + 1) → ℝ, ∑ a, c a ^ 2 = 1 →
    S.IsState (∑ a, c a • ψ a) ∧ S.energy (∑ a, c a • ψ a) ≤ E}

noncomputable def mean {N : ℕ} (f ψ : (Fin N → Space) → ℝ) : ℝ :=
  ∫ x, f x * ψ x ^ 2

/-- The value of `A` in the ground state, or its least value if there are several: the lower limit of
`A ψ` as the energy of `ψ` tends to the lowest. -/
noncomputable def Particles.groundValue {N : ℕ} (S : Particles N) (A : ((Fin N → Space) → ℝ) → ℝ) : ℝ :=
  sSup {a | ∃ ε > 0, ∀ ψ, S.IsState ψ → S.energy ψ ≤ S.groundEnergy + ε → a ≤ A ψ}

noncomputable def nuclei : List (ℝ × Space) :=
  [(5, !₂[0.286, 0.973, 0]), (1, !₂[-1.444, 0.214, 0]), (1, !₂[-0.65, -1.747, 0]),
   (1, !₂[0.665, -3.333, 0])]

noncomputable def quantity : ℝ :=
  (molecule 5 3 nuclei).groundEnergy

def Claim (bound : ℝ) : Prop :=
  bound ≤ quantity
```

## Numerical facts

These assertions were checked in ball arithmetic. The proof assumes them, as the proposition `Facts` about exact real numbers, with their definitions in the namespace `Numerics`. A body of `...` stands for an array in the certificate.

```python
def size() -> Nat: ...
def co(s:Nat) -> Real: ...
def al(s:Nat,i:Nat) -> Real: ...
def ce(s:Nat,i:Nat,k:Nat) -> Real: ...
def tau(i:Nat,j:Nat,s:Nat) -> Nat: ...
def nk(a:Nat) -> Nat: ...
def kn(a:Nat,j:Nat) -> Real: ...
def wt(a:Nat,j:Nat) -> Real: ...
def cb(v:Real,d:Real) -> Real:
    return 2/sqrt(pi)*(boys(0,d/v)/sqrt(v))
def rr(a:Nat,k:Nat) -> Real:
    return (0.286 if a==0 else -1.444 if a==1 else -0.65 if a==2 else 0.665) if k==0 else (0.973 if a==0 else 0.214 if a==1 else -1.747 if a==2 else -3.333) if k==1 else 0
@table(size(),size())
def ss(s:Nat,t:Nat) -> Real:
    return prod(exp(-(al(s,i)*al(t,i)/(al(s,i)+al(t,i)))*(ce(s,i,k)-ce(t,i,k))**2)/sqrt((al(s,i)+al(t,i))/pi) for i in range(5) for k in range(3))
def en(s:Nat,t:Nat) -> Real:
    @table(5)
    def p(i:Nat) -> Real:
        return al(s,i)+al(t,i)
    @table(5,3)
    def P(i:Nat,k:Nat) -> Real:
        return (al(s,i)*ce(s,i,k)+al(t,i)*ce(t,i,k))/p(i)
    return sum(2*al(s,i)*al(t,i)*(1/(2*p(i))+(P(i,k)-ce(s,i,k))*(P(i,k)-ce(t,i,k))) for i in range(5) for k in range(3))+sum(sum(cb(1/p(i)+1/p(j),sum((P(i,k)-P(j,k))**2 for k in range(3))) if j<i else 0 for j in range(5))-sum((5 if a==0 else 1)*cb(1/p(i),sum((P(i,k)-rr(a,k))**2 for k in range(3))) for a in range(4)) for i in range(5))
def lo(a:Nat,p:Nat,x:Real,y:Real) -> Real:
    return sum(min(wt(a,j)*max(kn(a,j)-x,0)**p,wt(a,j)*max(kn(a,j)-y,0)**p) for j in range(nk(a)))
def hi(a:Nat,p:Nat,x:Real,y:Real) -> Real:
    return sum(max(wt(a,j)*max(kn(a,j)-x,0)**p,wt(a,j)*max(kn(a,j)-y,0)**p) for j in range(nk(a)))
def sw(i:Nat,j:Nat,l:Nat) -> Nat:
    return j if l==i else i if l==j else l
nrm=sum(co(s)*co(t)*ss(s,t) for s in range(size()) for t in range(size()))
assert all(0<al(s,i) for s in range(size()) for i in range(5))
assert all(i==j or (i//3!=j//3) or all(tau(i,j,s)<size() and tau(i,j,tau(i,j,s))==s and co(tau(i,j,s))==-co(s) and all(al(tau(i,j,s),sw(i,j,l))==al(s,l) and all(ce(tau(i,j,s),sw(i,j,l),k)==ce(s,l,k) for k in range(3)) for l in range(5)) for s in range(size())) for i in range(5) for j in range(5))
assert 0<nrm
assert sum(co(s)*co(t)*ss(s,t)*en(s,t) for s in range(size()) for t in range(size()))<=-30.7623*nrm
def xx(L:Real,n:Nat) -> Real:
    return n*(L/1048576)
def uu(r:Real) -> Real:
    return max(-0.810071,min(0.810071,1.090262-1.090262**2*r))
def tb(r:Real) -> Real:
    return -11.171-4*uu(r)+1/(1.889-r)+1/(2.876-r)+1/(4.322-r)
def cell(a:Nat,x:Real,y:Real,T:Real) -> Real:
    q=T+hi(a,1,x,y)+hi(a,2,x,y)**2/2
    b=lo(a,2,x,y)
    return min(b-q*x,b-q*y)
assert all(kn(0,j)<=1.29248046875 for j in range(nk(0)))
assert all(0<=lo(0,2,xx(1.29248046875,n),xx(1.29248046875,n+1)) and 0<=lo(0,1,xx(1.29248046875,n),xx(1.29248046875,n+1)) and 5<=cell(0,xx(1.29248046875,n),xx(1.29248046875,n+1),tb(xx(1.29248046875,n+1))) for n in range(1048576))
assert all(kn(1,j)<=0.59619140625 for j in range(nk(1)))
assert all(0<=lo(1,2,xx(0.59619140625,n),xx(0.59619140625,n+1)) and 0<=lo(1,1,xx(0.59619140625,n),xx(0.59619140625,n+1)) and 1<=cell(1,xx(0.59619140625,n),xx(0.59619140625,n+1),-3.1077) for n in range(1048576))
```

The certificate's arrays, by value or by size: co: 900; al: 900 × 5; ce: 900 × 5 × 3; tau: 5 × 5 × 900; size = 900; kn: 2 × 84; wt: 2 × 84; nk = [84, 2].

## Proof

Comments that start with `-->` or `/->` are Lean's own output: what is new in the first goal and its hypotheses before the next tactic, apart from very long entries. In them, … is a subterm that hasn't changed since that goal or hypothesis was last shown.

```lean
set_option maxHeartbeats 2000000
noncomputable section
open Real Filter Topology
abbrev X := Fin 5 → Space
def n1 (p P x:ℝ) := √(p/π)*exp (-p*(x-P)^2)
lemma g1 (p P:ℝ) : ∫ x:ℝ, exp (-p*(x-P)^2) = √(π/p) := by
  rw [integral_sub_right_eq_self (fun x:ℝ=>exp (-p*x^2)),integral_gaussian]
lemma n1i {p:ℝ} (h:0<p) (P:ℝ) : ∫ x,n1 p P x = 1 := by
  unfold n1
  --> ⊢ ∫ (x : ℝ), √(p / π) * rexp (-p * (x - P) ^ 2) = 1
  rw [integral_const_mul,g1,←sqrt_mul (by positivity),sqrt_eq_one];/-> ⊢ p / π * (π / p) = 1 -/ field_simp
lemma gp {a b:ℝ} (h:0<a+b) (A B x:ℝ) : exp (-a*(x-A)^2)*exp (-b*(x-B)^2)=exp (-(a*b/(a+b))*(A-B)^2)*exp (-(a+b)*(x-(a*A+b*B)/(a+b))^2) := by
  rw [←exp_add,←exp_add];congr 1;field_simp;ring
lemma n1g {p s:ℝ} (h:0<p) (hs:0 ≤ s) (P C:ℝ) : ∫ x,n1 p P x*exp (-s*(x-C)^2) = exp (-(s/(1+s*(1/p)))*(P-C)^2)/√(1+s*(1/p)) := by
  have q:0<p+s := by positivity
  simp only [n1,mul_assoc,gp q,integral_const_mul,g1]
  --> ⊢ √(p / π) * (rexp (-(p * s / (p + s)) * (P - C) ^ 2) * √(π / (p + s))) = …
  rw [mul_left_comm,←sqrt_mul (by positivity),div_eq_mul_inv (exp _),←sqrt_inv]
  --> ⊢ … * √(p / π * (π / (p + s))) = … * √(1 + s * (1 / p))⁻¹
  congr 2 <;> field_simp
open ProbabilityTheory in
lemma n1m {p:ℝ} (h:0<p) (P A B:ℝ) : ∫ x,n1 p P x*((x-A)*(x-B)) = 1/(2*p)+(P-A)*(P-B) := by
  obtain ⟨v,hv⟩ : ∃v:NNReal,(v:ℝ)=1/(2*p) := ⟨⟨1/(2*p),by positivity⟩,rfl⟩
  have v0:v≠0 := by rw [←NNReal.coe_ne_zero,hv];/-> ⊢ 1 / (2 * p) ≠ 0 -/ positivity
  have e (x) : n1 p P x=gaussianPDFReal P v x := by
    rw [n1,gaussianPDFReal,hv,←sqrt_inv];/-> ⊢ √(p / π) * rexp (-p * (x - P) ^ 2) = √(2 * π * (1 / (2 * p)))⁻¹ * rexp (-(x - P) ^ 2 / (2 * (1 / (2 * p)))) -/ congr 2 <;> field_simp
  have q:=integral_gaussianReal_eq_integral_smul (μ:=P) (f:=fun x=>(x-A)*(x-B)) v0
  --> q : ∫ (x : ℝ), (x - A) * (x - B) ∂gaussianReal P v = ∫ (x : ℝ), gaussianPDFReal P v x • ((x - A) * (x - B))
  simp only [smul_eq_mul,←e] at q
  --> q : ∫ (x : ℝ), (x - A) * (x - B) ∂gaussianReal P v = ∫ (x : ℝ), n1 p P x * ((x - A) * (x - B))
  have m:MemLp (fun x:ℝ=>x) 2 (gaussianReal P v) := memLp_id_gaussianReal 2
  have i:=(m.integrable (by norm_num)).const_mul (A+B)
  --> i : Integrable (fun x => (A + B) * x) (gaussianReal P v)
  have w:=variance_eq_sub m
  --> w : Var[fun x => x; gaussianReal P v] = ∫ (x : ℝ), ((fun x => x) ^ 2) x ∂gaussianReal P v - (∫ (x : ℝ), x ∂gaussianReal P v) ^ 2
  simp at w
  --> w : ↑v = ∫ (x : ℝ), x ^ 2 ∂gaussianReal P v - P ^ 2
  rw [←q]
  --> ⊢ ∫ (x : ℝ), (x - A) * (x - B) ∂gaussianReal P v = 1 / (2 * p) + (P - A) * (P - B)
  simp only [show ∀x:ℝ,(x-A)*(x-B)=x^2-(A+B)*x+A*B from fun x=>by ring]
  --> ⊢ ∫ (x : ℝ), x ^ 2 - (A + B) * x + A * B ∂gaussianReal P v = 1 / (2 * p) + (P ^ 2 - (A + B) * P + A * B)
  rw [integral_add (by exact m.integrable_sq.sub i) (integrable_const _),integral_sub m.integrable_sq i,integral_const_mul,←hv]
  --> ⊢ ∫ (a : ℝ), a ^ 2 ∂gaussianReal P v - (A + B) * ∫ (a : ℝ), a ∂gaussianReal P v + ∫ (a : ℝ), A * B ∂gaussianReal P v = ↑v + (P ^ 2 - (A + B) * P + A * B)
  simp;/-> ⊢ ∫ (a : ℝ), a ^ 2 ∂gaussianReal P v - (A + B) * P + A * B = ↑v + (P ^ 2 - (A + B) * P + A * B) -/ linarith
lemma sp (f:Fin 3→ℝ→ℝ) : ∫ x:Space,∏ k,f k (x k) = ∏ k,∫ x,f k x := …  -- left out, as it's much like another proof
lemma ns (x:Space) : ‖x‖^2=∑ k,x k^2 := by simp [EuclideanSpace.norm_sq_eq]
lemma mar {E:Type} [MeasureSpace E] [SigmaFinite (volume:Measure E)] {n:ℕ} (w:Fin n→E→ℝ) (h:∀i,∫ x,w i x=1) (i) (f:E→ℝ) : ∫ x:Fin n→E,(∏ j,w j (x j))*f (x i) = ∫ x,w i x*f x := by
  have q:=integral_fintype_prod_volume_eq_prod (fun j x=>w j x*(if j=i then f x else 1))
  --> q : (∫ (x : Fin n → E), ∏ i_1, w i_1 (x i_1) * if i_1 = i then f (x i_1) else 1) = ∏ i_1, ∫ (x : E), w i_1 x * if i_1 = i then f x else 1
  simp only [Finset.prod_mul_distrib,Finset.prod_ite_eq',Finset.mem_univ,if_true] at q
  --> q : ∫ (x : Fin n → E), (∏ x_1, w x_1 (x x_1)) * f (x i) = ∏ i_1, ∫ (x : E), w i_1 x * if i_1 = i then f x else 1
  rw [q,Finset.prod_eq_single i] <;> simp +contextual [h]
def n3 (p:ℝ) (P x:Space) := ∏ k,n1 p (P k) (x k)
lemma n3i {p:ℝ} (h:0<p) (P) : ∫ x,n3 p P x=1 := by
  unfold n3;rw [sp fun k=>n1 p (P k)];/-> ⊢ ∏ k, ∫ (x : ℝ), n1 p (P.ofLp k) x = 1 -/ simp [n1i h]
def HH (v s d:ℝ) := exp (-(s/(1+s*v))*d)/√(1+s*v)^3
lemma n3g {p s:ℝ} (h:0<p) (hs:0 ≤ s) (P C) : ∫ x,n3 p P x*exp (-s*‖x-C‖^2)=HH (1/p) s (‖P-C‖^2) := by
  simp only [HH,n3,ns,Finset.mul_sum,exp_sum,←Finset.prod_mul_distrib,PiLp.sub_apply]
  --> ⊢ ∫ (x : Space), ∏ x_1, n1 p (P.ofLp x_1) (x.ofLp x_1) * rexp (-s * (x.ofLp x_1 - C.ofLp x_1) ^ 2) = (∏ x, rexp (-(s / (1 + s * (1 / p))) * (P.ofLp x - C.ofLp x) ^ 2)) / √(1 + s * (1 / p)) ^ 3
  rw [sp fun k x=>n1 p (P k) x*exp (-s*(x-C k)^2)]
  --> ⊢ ∏ k, ∫ (x : ℝ), n1 p (P.ofLp k) x * rexp (-s * (x - C.ofLp k) ^ 2) = …
  simp only [n1g h hs];/-> ⊢ ∏ x, … / √(1 + s * (1 / p)) = (∏ x, rexp (-(s / (1 + s * (1 / p))) * (P.ofLp x - C.ofLp x) ^ 2)) / √(1 + s * (1 / p)) ^ 3 -/ simp
def W (p:Fin 5→ℝ) (P x:X) := ∏ i,n3 (p i) (P i) (x i)
def HI (f:X→ℝ) (v:ℝ) := Integrable f ∧ ∫ x,f x=v
lemma HI.add {f g a b} (h:HI f a) (k:HI g b) : HI (fun x=>f x+g x) (a+b) := ⟨h.1.add k.1,by rw [integral_add h.1 k.1,h.2,k.2]⟩
lemma HI.sub {f g a b} (h:HI f a) (k:HI g b) : HI (fun x=>f x-g x) (a-b) := ⟨h.1.sub k.1,by rw [integral_sub h.1 k.1,h.2,k.2]⟩
lemma HI.mul {f a} (h:HI f a) (c:ℝ) : HI (fun x=>c*f x) (c*a) := ⟨h.1.const_mul c,by rw [integral_const_mul,h.2]⟩
lemma HI.sum {ι:Type} (s:Finset ι) {f:ι→X→ℝ} {a:ι→ℝ} (h:∀i∈s,HI (f i) (a i)) : HI (fun x=>∑ i∈s,f i x) (∑ i∈s,a i) := …  -- left out, as it's much like another proof
lemma HI.all {n} {f:Fin n→X→ℝ} {a:Fin n→ℝ} (h:∀i,HI (f i) (a i)) : HI (fun x=>∑ i,f i x) (∑ i,a i) := HI.sum _ fun i _=>h i
lemma HI.eq {f g a} (h:HI f a) (e:∀x,f x=g x) : HI g a := funext e ▸ h
lemma HI.pos {f:X→ℝ} {a} (h:∫ x,f x=a) (p:0<a) : HI f a := ⟨.of_integral_ne_zero (h ▸ p.ne'),h⟩
def CB (v d:ℝ) := 2/√π*((∫ t in (0:ℝ)..1,exp (-(d/v)*t^2))/√v)
lemma hh {v:ℝ} (h:0<v) (d) : IntegrableOn (fun t=>HH v (t^2) d) (Set.Ioi 0) ∧ 2/√π*∫ t in Set.Ioi 0,HH v (t^2) d=CB v d := by
  let B (u:ℝ) := ∫ t in (0:ℝ)..u,exp (-(d/v)*t^2)
  have b (u) : HasDerivAt B (exp (-(d/v)*u^2)) u := (Continuous.integral_hasStrictDerivAt (f:=fun t=>exp (-(d/v)*t^2)) (by fun_prop) 0 u).hasDerivAt
  have D (t:ℝ) : HasDerivAt (fun t=>B (t*√v/√(1+t^2*v))/√v) (HH v (t^2) d) t := by
    have p:0<1+t^2*v := by positivity
    have u:=((hasDerivAt_id' t).mul_const √v).fun_div ((((hasDerivAt_pow 2 t).mul_const v).const_add 1).sqrt p.ne') (by positivity)
    --> u : HasDerivAt (fun y => y * √v / √(1 + y ^ 2 * v)) ((1 * √v * √(1 + t ^ 2 * v) - t * √v * (↑2 * t ^ (2 - 1) * v / (2 * √(1 + t ^ 2 * v)))) / √(1 + t ^ 2 * v) ^ 2) t
    refine (((b _).comp t u).div_const √v).congr_deriv ?_
    --> ⊢ rexp (-(d / v) * (t * √v / √(1 + t ^ 2 * v)) ^ 2) * ((1 * √v * √(1 + t ^ 2 * v) - t * √v * (↑2 * t ^ (2 - 1) * v / (2 * √(1 + t ^ 2 * v)))) / √(1 + t ^ 2 * v) ^ 2) / √v = HH v (t ^ 2) d
    have e: -(d/v)*(t*√v/√(1+t^2*v))^2= -(t^2/(1+t^2*v))*d := by
      rw [div_pow,mul_pow,sq_sqrt h.le,sq_sqrt p.le];/-> ⊢ -(d / v) * (t ^ 2 * v / (1 + t ^ 2 * v)) = -(t ^ 2 / (1 + t ^ 2 * v)) * d -/ field_simp
    rw [e,HH];have q:=sq_sqrt p.le;have z:=sqrt_pos.2 p
    --> q : √(1 + t ^ 2 * v) ^ 2 = 1 + t ^ 2 * v;  z : 0 < √(1 + t ^ 2 * v)
    --> ⊢ rexp (-(t ^ 2 / (1 + t ^ 2 * v)) * d) * … / √v = rexp (-(t ^ 2 / (1 + t ^ 2 * v)) * d) / √(1 + t ^ 2 * v) ^ 3
    generalize √(1+t^2*v)=y at *
    --> y : ℝ;  u : HasDerivAt … ((1 * √v * y - t * √v * (↑2 * t ^ (2 - 1) * v / (2 * y))) / y ^ 2) t
    --> e : -(d / v) * (t * √v / y) ^ 2 = -(t ^ 2 / (1 + t ^ 2 * v)) * d;  q : y ^ 2 = 1 + t ^ 2 * v
    --> z : 0 < y  ⊢ … * ((1 * √v * y - t * √v * (↑2 * t ^ (2 - 1) * v / (2 * y))) / y ^ 2) / √v = … / y ^ 3
    norm_num;field_simp;/-> ⊢ y ^ 2 - t ^ 2 * v = 1 -/ linarith
  have l:Tendsto (fun t:ℝ=>t*√v/√(1+t^2*v)) atTop (𝓝 1) := by
    have q:=((tendsto_atTop_add_const_left _ 1 ((tendsto_pow_atTop two_ne_zero).atTop_mul_const h)).inv_tendsto_atTop.const_sub 1).sqrt
    --> q : Tendsto (fun x => √(1 - (fun x => 1 + x ^ 2 * v)⁻¹ x)) atTop (𝓝 √(1 - 0))
    simp only [sub_zero,sqrt_one] at q
    --> q : Tendsto (fun x => √(1 - (fun x => 1 + x ^ 2 * v)⁻¹ x)) atTop (𝓝 1)
    apply q.congr'
    --> ⊢ (fun x => √(1 - (fun x => 1 + x ^ 2 * v)⁻¹ x)) =ᶠ[atTop] fun t => t * √v / √(1 + t ^ 2 * v)
    filter_upwards [eventually_gt_atTop 0] with t ht
    --> t : ℝ;  ht : 0 < t  ⊢ √(1 - (fun x => 1 + x ^ 2 * v)⁻¹ t) = t * √v / √(1 + t ^ 2 * v)
    simp only [Pi.inv_apply]
    --> ⊢ √(1 - (1 + t ^ 2 * v)⁻¹) = t * √v / √(1 + t ^ 2 * v)
    rw [show 1-(1+t^2*v)⁻¹=t^2*v/(1+t^2*v) by field_simp;ring,sqrt_div (by positivity),sqrt_mul (by positivity),sqrt_sq ht.le]
  have L:=((b 1).continuousAt.tendsto.comp l).div_const √v
  --> L : Tendsto (fun a => (B ∘ fun t => t * √v / √(1 + t ^ 2 * v)) a / √v) atTop (𝓝 (B 1 / √v))
  have p:∀t∈Set.Ioi (0:ℝ),0 ≤ HH v (t^2) d := by intros;unfold HH;/-> a✝ : t✝ ∈ Set.Ioi 0  ⊢ 0 ≤ rexp (-(t✝ ^ 2 / (1 + t✝ ^ 2 * v)) * d) / √(1 + t✝ ^ 2 * v) ^ 3 -/ positivity
  refine ⟨integrableOn_Ioi_deriv_of_nonneg' (fun t _=>D t) p L,?_⟩
  --> ⊢ 2 / √π * ∫ (t : ℝ) in Set.Ioi 0, HH v (t ^ 2) d = CB v d
  rw [integral_Ioi_of_hasDerivAt_of_nonneg' (fun t _=>D t) p L];/-> ⊢ 2 / √π * (B 1 / √v - B (0 * √v / √(1 + 0 ^ 2 * v)) / √v) = CB v d -/ simp [B,CB]
lemma cou {w D:X→ℝ} {v d:ℝ} (h:∀s,0 ≤ s→∫ x,w x*exp (-s*D x^2)=HH v s d) (hv:0<v) (cw:Continuous w) (cd:Continuous D) (pw:∀x,0 ≤ w x) (pd:∀x,0 ≤ D x) : HI (fun x=>w x/D x) (CB v d) := by
  have I:Integrable (Function.uncurry fun (t:ℝ) x=>w x*exp (-(t^2)*D x^2)) ((volume.restrict (Set.Ioi 0)).prod volume) := by
    rw [integrable_prod_iff (Continuous.aestronglyMeasurable (by unfold Function.uncurry;/-> ⊢ Continuous fun a => (fun t x => w x * rexp (-t ^ 2 * D x ^ 2)) a.1 a.2 -/ fun_prop))]
    --> ⊢ (∀ᵐ (x : ℝ) ∂volume.restrict (Set.Ioi 0), Integrable (fun y => Function.uncurry (fun t x => w x * rexp (-t ^ 2 * D x ^ 2)) (x, y)) volume) ∧ Integrable (fun x => ∫ (y : X), ‖Function.uncurry (fun t x => w x * rexp (-t ^ 2 * D x ^ 2)) (x, y)‖) (volume.restrict (Set.Ioi 0))
    refine ⟨.of_forall fun t=>(HI.pos (h _ (sq_nonneg t)) (by unfold HH;positivity)).1,?_⟩
    --> ⊢ Integrable (fun x => ∫ (y : X), ‖Function.uncurry (fun t x => w x * rexp (-t ^ 2 * D x ^ 2)) (x, y)‖) (volume.restrict (Set.Ioi 0))
    simp only [Function.uncurry,norm_mul,norm_of_nonneg (pw _),norm_of_nonneg (exp_nonneg _),h _ (sq_nonneg _)]
    --> ⊢ Integrable (fun x => HH v (x ^ 2) d) (volume.restrict (Set.Ioi 0))
    exact (hh hv d).1
  have q:=HI.mul ⟨I.integral_prod_right,(integral_integral_swap I).symm⟩ (2/√π)
  --> q : HI (fun x => 2 / √π * ∫ (x_1 : ℝ) in Set.Ioi 0, Function.uncurry (fun t x => w x * rexp (-t ^ 2 * D x ^ 2)) (x_1, x)) (2 / √π * ∫ (x : ℝ) in Set.Ioi 0, ∫ (y : X), w y * rexp (-x ^ 2 * D y ^ 2))
  simp only [h _ (sq_nonneg _),(hh hv d).2,Function.uncurry] at q
  --> q : HI (fun x => 2 / √π * ∫ (x_1 : ℝ) in Set.Ioi 0, w x * rexp (-x_1 ^ 2 * D x ^ 2)) (CB v d)
  refine q.eq fun x=>?_
  --> x : X  ⊢ 2 / √π * ∫ (x_1 : ℝ) in Set.Ioi 0, w x * rexp (-x_1 ^ 2 * D x ^ 2) = w x / D x
  simp only [show ∀t:ℝ,-(t^2)*D x^2= -(D x^2)*t^2 from fun t=>by ring]
  --> ⊢ 2 / √π * ∫ (x_1 : ℝ) in Set.Ioi 0, w x * rexp (-D x ^ 2 * x_1 ^ 2) = w x / D x
  rw [integral_const_mul,integral_gaussian_Ioi,sqrt_div pi_pos.le,sqrt_sq (pd x)];/-> ⊢ 2 / √π * (w x * (√π / D x / 2)) = w x / D x -/ field_simp
lemma Wc (p P) : Continuous (W p P) := by unfold W n3 n1;/-> ⊢ Continuous fun x => ∏ i, ∏ k, √(p i / π) * rexp (-p i * ((x i).ofLp k - (P i).ofLp k) ^ 2) -/ fun_prop
section
variable {p:Fin 5→ℝ} (h:∀i,0<p i) (P:X)
include h
lemma Wp (x) : 0<W p P x := Finset.prod_pos fun i _=>Finset.prod_pos fun k _=>by have:=h i;unfold n1;positivity
lemma Wi : HI (W p P) 1 := by
  refine .pos ?_ one_pos
  --> ⊢ ∫ (x : X), W p P x = 1
  unfold W;rw [integral_fintype_prod_volume_eq_prod fun i=>n3 (p i) (P i)];/-> ⊢ ∏ i, ∫ (x : Space), n3 (p i) (P i) x = 1 -/ simp [n3i (h _)]
lemma Wm (i) (f:Space→ℝ) : ∫ x,W p P x*f (x i)=∫ x,n3 (p i) (P i) x*f x := mar _ (fun i=>n3i (h i) (P i)) i f
lemma Wn (i C) : HI (fun x=>W p P x/‖x i-C‖) (CB (1/p i) (‖P i-C‖^2)) :=
  cou (fun s hs=>(Wm h P i _).trans (n3g (h i) hs _ C)) (one_div_pos.2 (h i)) (Wc _ _) (by fun_prop) (fun x=>(Wp h P x).le) fun _=>norm_nonneg _
lemma We (i j) (n:j≠i) : HI (fun x=>W p P x/‖x i-x j‖) (CB (1/p i+1/p j) (‖P i-P j‖^2)) := by
  have hi:=h i;have hj:=h j
  --> hi : 0 < p i;  hj : 0 < p j
  refine cou (fun s hs=>?_) (by positivity) (Wc _ _) (by fun_prop) (fun x=>(Wp h P x).le) fun _=>norm_nonneg _
  --> s : ℝ;  hs : 0 ≤ s
  --> ⊢ ∫ (x : X), W p P x * rexp (-s * ‖x i - x j‖ ^ 2) = HH (1 / p i + 1 / p j) s (‖P i - P j‖ ^ 2)
  have I:Integrable fun x=>W p P x*exp (-s*‖x i-x j‖^2) := (Wi h P).1.mul_bdd (c:=1) (Continuous.aestronglyMeasurable (by fun_prop)) (.of_forall fun x=>by simp;/-> x : X  ⊢ 0 ≤ s * ‖x i - x j‖ ^ 2 -/ positivity)
  have m:=(volume_preserving_piFinSuccAbove (fun _:Fin 5=>Space) i).symm
  --> m : MeasurePreserving (⇑(MeasurableEquiv.piFinSuccAbove (fun x => Space) i).symm) volume volume
  rw [←m.integral_comp']
  --> ⊢ ∫ (x : Space × (Fin 4 → Space)), W p P ((MeasurableEquiv.piFinSuccAbove (fun x => Space) i).symm x) * rexp (-s * ‖(MeasurableEquiv.piFinSuccAbove (fun x => Space) i).symm x i - (MeasurableEquiv.piFinSuccAbove (fun x => Space) i).symm x j‖ ^ 2) ∂volume = …
  refine (integral_prod _ (m.integrable_comp_of_integrable I)).trans ?_
  --> ⊢ ∫ (x : Space) (y : Fin 4 → Space), ((fun x => W p P x * rexp (-s * ‖x i - x j‖ ^ 2)) ∘ ⇑…) (x, y) = …
  trans ∫ y,n3 (p i) (P i) y*HH (1/p j) s (‖y-P j‖^2)
  --> ⊢ … = ∫ (y : Space), n3 (p i) (P i) y * HH (1 / p j) s (‖y - P j‖ ^ 2)
  · congr 1;ext y
    --> y : Space  ⊢ ∫ (y_1 : Fin 4 → Space), … (y, y_1) = …
    obtain ⟨k,rfl⟩:=Fin.exists_succAbove_eq n
    --> k : Fin 4;  n : i.succAbove k ≠ i;  hj : 0 < p (i.succAbove k)
    --> I : Integrable (fun x => W p P x * rexp (-s * ‖x i - x (i.succAbove k)‖ ^ 2)) volume
    --> ⊢ ∫ (y_1 : Fin 4 → Space), ((fun x => W p P x * rexp (-s * ‖x i - x (i.succAbove k)‖ ^ 2)) ∘ …) (y, y_1) = n3 (p i) (P i) y * HH (1 / p (i.succAbove k)) s (‖y - P (i.succAbove k)‖ ^ 2)
    rw [norm_sub_rev y,←n3g hj hs,←mar _ (fun k=>n3i (h (i.succAbove k)) (P (i.succAbove k))) k,←integral_const_mul]
    --> ⊢ … = ∫ (a : Fin 4 → Space), n3 (p i) (P i) y * ((∏ j, n3 (p (i.succAbove j)) (P (i.succAbove j)) (a j)) * rexp (-s * ‖a k - y‖ ^ 2))
    congr 1;ext z
    --> z : Fin 4 → Space
    --> ⊢ … (y, z) = n3 (p i) (P i) y * ((∏ j, n3 (p (i.succAbove j)) (P (i.succAbove j)) (z j)) * rexp (-s * ‖z k - y‖ ^ 2))
    simp [W,Fin.prod_univ_succAbove _ i,MeasurableEquiv.piFinSuccAbove,Fin.insertNthEquiv,norm_sub_rev y,mul_assoc]
  --> ⊢ ∫ (y : Space), n3 (p i) (P i) y * HH (1 / p j) s (‖y - P j‖ ^ 2) = HH (1 / p i + 1 / p j) s (‖P i - P j‖ ^ 2)
  simp only [HH,←mul_div_assoc (n3 _ _ _),integral_div]
  --> ⊢ (∫ (a : Space), n3 (p i) (P i) a * rexp (-(s / (1 + s * (1 / p j))) * ‖a - P j‖ ^ 2)) / √(1 + s * (1 / p j)) ^ 3 = rexp (-(s / (1 + s * (1 / p i + 1 / p j))) * ‖P i - P j‖ ^ 2) / √(1 + s * (1 / p i + 1 / p j)) ^ 3
  rw [n3g hi (by positivity),HH,div_div (exp _),←mul_pow,←sqrt_mul (by positivity)]
  --> ⊢ rexp (-(s / (1 + s * (1 / p j)) / (1 + s / (1 + s * (1 / p j)) * (1 / p i))) * ‖P i - P j‖ ^ 2) / √((1 + s / (1 + s * (1 / p j)) * (1 / p i)) * (1 + s * (1 / p j))) ^ 3 = …
  congr 3 <;> field_simp <;> ring
lemma Wk (i k) (A B:ℝ) : HI (fun x=>W p P x*((x i k-A)*(x i k-B))) (1/(2*p i)+(P i k-A)*(P i k-B)) := by
  have e (A B:ℝ) : ∫ x,W p P x*((x i k-A)*(x i k-B))=1/(2*p i)+(P i k-A)*(P i k-B) := by
    rw [Wm h P i fun x=>(x k-A)*(x k-B),←n1m (h i),←mar _ (fun k=>n1i (h i) (P i k)) k,←(EuclideanSpace.volume_preserving_symm_measurableEquiv_toLp (Fin 3)).integral_comp']
    --> ⊢ ∫ (x : Space), n3 (p i) (P i) x * ((x.ofLp k - A) * (x.ofLp k - B)) = ∫ (x : WithLp 2 (Fin 3 → ℝ)), (∏ j, n1 (p i) ((P i).ofLp j) ((MeasurableEquiv.toLp 2 (Fin 3 → ℝ)).symm x j)) * (((MeasurableEquiv.toLp 2 (Fin 3 → ℝ)).symm x k - A) * ((MeasurableEquiv.toLp 2 (Fin 3 → ℝ)).symm x k - B)) ∂volume
    rfl
  have q (A) := HI.pos (e A A) (add_pos_of_pos_of_nonneg (by have:=h i;positivity) (mul_self_nonneg _))
  --> q : ∀ (A : ℝ), HI (fun x => W p P x * (((x i).ofLp k - A) * ((x i).ofLp k - A))) (1 / (2 * p i) + ((P i).ofLp k - A) * ((P i).ofLp k - A))
  exact ⟨(((((q A).add (q B)).sub ((Wi h P).mul ((A-B)^2))).mul (1/2)).eq fun x=>by ring).1,e A B⟩
end
def ZZ:Fin 4→ℝ := ![5,1,1,1]
def RR:Fin 4→Space := ![!₂[0.286,0.973,0],!₂[-1.444,0.214,0],!₂[-0.65,-1.747,0],!₂[0.665,-3.333,0]]
abbrev MM := molecule 5 3 nuclei
abbrev NR := nuclearRepulsion nuclei
lemma pot (x) : MM.potential x=∑ i,((∑ j∈Finset.Iio i,1/‖x i-x j‖)-∑ a,ZZ a/‖x i-RR a‖)+NR := by
  simp [MM,molecule,coulomb,nuclei,NR,Fin.sum_univ_four,ZZ,RR,add_assoc]
def VV (p:Fin 5→ℝ) (P:X) := ∑ i,((∑ j∈Finset.Iio i,CB (1/p i+1/p j) (‖P i-P j‖^2))-∑ a,ZZ a*CB (1/p i) (‖P i-RR a‖^2))
lemma Wv {p} (h:∀i,0<p i) (P) : HI (fun x=>MM.potential x*W p P x) (VV p P+NR*1) := by
  refine ((HI.all fun i=>(HI.sum (Finset.Iio i) fun j m=>We h P i j (Finset.mem_Iio.1 m).ne).sub (HI.all fun a=>(Wn h P i (RR a)).mul (ZZ a))).add ((Wi h P).mul NR)).eq fun x=>?_
  --> x : X
  --> ⊢ ∑ i, (∑ i_1 < i, W p P x / ‖x i - x i_1‖ - ∑ i_1, ZZ i_1 * (W p P x / ‖x i - RR i_1‖)) + NR * W p P x = MM.potential x * W p P x
  simp only [pot,add_mul,Finset.sum_mul,sub_mul,div_mul_eq_mul_div,one_mul,mul_div_assoc]
def ee (i:Fin 5) (k:Fin 3) : X := Pi.single i (EuclideanSpace.single k 1)
lemma kin (f x) : kinetic MM.mass f x=∑ i,∑ k,fderiv ℝ f x (ee i k)^2/2 := by simp [kinetic,MM,molecule,ee]
lemma ld {f:X→ℝ} {x v d} (h:DifferentiableAt ℝ f x) (k:HasDerivAt (fun t:ℝ=>f (x+t•v)) d 0) : fderiv ℝ f x v=d := by
  rw [←h.lineDeriv_eq_fderiv];exact k.deriv
def G (a:Fin 5→ℝ) (A x:X) := exp (∑ i,∑ k,-a i*(x i k-A i k)^2)
@[fun_prop] lemma Gc (a A) : ContDiff ℝ (⊤:ℕ∞) (G a A) := by unfold G;/-> ⊢ ContDiff ℝ ↑⊤ fun x => rexp (∑ i, ∑ k, -a i * ((x i).ofLp k - (A i).ofLp k) ^ 2) -/ fun_prop
lemma Gd (a A x i k) : fderiv ℝ (G a A) x (ee i k)=G a A x*(-2*a i*(x i k-A i k)) := by
  apply ld ((Gc a A).differentiable (by simp) x)
  --> ⊢ HasDerivAt (fun t => G a A (x + t • ee i k)) (G a A x * (-2 * a i * ((x i).ofLp k - (A i).ofLp k))) 0
  refine (HasDerivAt.fun_sum (u:=Finset.univ) fun j _=>HasDerivAt.fun_sum (u:=Finset.univ) fun l _=>(((((hasDerivAt_id' (0:ℝ)).mul_const (ee i k j l)).const_add (x j l)).sub_const (A j l)).fun_pow 2).const_mul (-a j)).exp.congr_deriv ?_
  --> ⊢ rexp (∑ i_1, ∑ i_2, -a i_1 * ((x i_1).ofLp i_2 + 0 * (ee i k i_1).ofLp i_2 - (A i_1).ofLp i_2) ^ 2) * ∑ i_1, ∑ i_2, -a i_1 * (↑2 * ((x i_1).ofLp i_2 + 0 * (ee i k i_1).ofLp i_2 - (A i_1).ofLp i_2) ^ (2 - 1) * (1 * (ee i k i_1).ofLp i_2)) = G a A x * …
  congr 1
  --> ⊢ rexp (∑ i_1, ∑ i_2, -a i_1 * ((x i_1).ofLp i_2 + 0 * (ee i k i_1).ofLp i_2 - (A i_1).ofLp i_2) ^ 2) = G a A x
  · simp [G]
  --> ⊢ … = -2 * a i * ((x i).ofLp k - (A i).ofLp k)
  rw [Finset.sum_eq_single i,Finset.sum_eq_single k] <;> simp +contextual [ee]
  --> ⊢ a i * (2 * ((x i).ofLp k - (A i).ofLp k)) = 2 * a i * ((x i).ofLp k - (A i).ofLp k)
  ring
def PP (a b:Fin 5→ℝ) (A B:X) : X := fun i=>WithLp.toLp 2 fun k=>(a i*A i k+b i*B i k)/(a i+b i)
def SS (a b:Fin 5→ℝ) (A B:X) := ∏ i,∏ k,exp (-(a i*b i/(a i+b i))*(A i k-B i k)^2)/√((a i+b i)/π)
def EE (a b:Fin 5→ℝ) (A B:X) := (∑ i,∑ k,2*a i*b i*(1/(2*(a i+b i))+(PP a b A B i k-A i k)*(PP a b A B i k-B i k)))+VV (fun i=>a i+b i) (PP a b A B)
lemma pair {a b:Fin 5→ℝ} (h:∀i,0<a i+b i) (A B) : HI (fun x=>G a A x*G b B x) (SS a b A B) ∧ HI (fun x=>(∑ i,∑ k,fderiv ℝ (G a A) x (ee i k)*fderiv ℝ (G b B) x (ee i k)/2)+MM.potential x*(G a A x*G b B x)) (SS a b A B*(EE a b A B+NR)) := by
  have e (x) : SS a b A B*W (fun i=>a i+b i) (PP a b A B) x=G a A x*G b B x := by
    simp only [SS,W,n3,G,exp_sum,←Finset.prod_mul_distrib]
    --> ⊢ ∏ x_1, ∏ x_2, rexp (-(a x_1 * b x_1 / (a x_1 + b x_1)) * ((A x_1).ofLp x_2 - (B x_1).ofLp x_2) ^ 2) / √((a x_1 + b x_1) / π) * n1 (a x_1 + b x_1) ((PP a b A B x_1).ofLp x_2) ((x x_1).ofLp x_2) = ∏ x_1, ∏ x_2, rexp (-a x_1 * ((x x_1).ofLp x_2 - (A x_1).ofLp x_2) ^ 2) * rexp (-b x_1 * ((x x_1).ofLp x_2 - (B x_1).ofLp x_2) ^ 2)
    refine Finset.prod_congr rfl fun i _=>Finset.prod_congr rfl fun k _=>?_
    --> i : Fin 5;  x✝¹ : i ∈ Finset.univ;  k : Fin 3;  x✝ : k ∈ Finset.univ
    --> ⊢ rexp (-(a i * b i / (a i + b i)) * ((A i).ofLp k - (B i).ofLp k) ^ 2) / √((a i + b i) / π) * n1 (a i + b i) ((PP a b A B i).ofLp k) ((x i).ofLp k) = rexp (-a i * ((x i).ofLp k - (A i).ofLp k) ^ 2) * rexp (-b i * ((x i).ofLp k - (B i).ofLp k) ^ 2)
    have:=h i
    --> this : 0 < a i + b i
    rw [gp this,n1,←mul_assoc,div_mul_cancel₀ _ (by positivity)];/-> ⊢ … * rexp (-(a i + b i) * ((x i).ofLp k - (PP a b A B i).ofLp k) ^ 2) = rexp (-(a i * b i / (a i + b i)) * ((A i).ofLp k - (B i).ofLp k) ^ 2) * rexp (-(a i + b i) * ((x i).ofLp k - (a i * (A i).ofLp k + b i * (B i).ofLp k) / (a i + b i)) ^ 2) -/ rfl
  constructor
  --> ⊢ HI (fun x => G a A x * G b B x) (SS a b A B)
  · simpa using ((Wi h _).mul _).eq e
  --> ⊢ HI (fun x => ∑ i, ∑ k, (fderiv ℝ (G a A) x) (ee i k) * (fderiv ℝ (G b B) x) (ee i k) / 2 + MM.potential x * (G a A x * G b B x)) (SS a b A B * (EE a b A B + NR))
  have q:=((HI.all fun i=>HI.all fun k=>(Wk h (PP a b A B) i k (A i k) (B i k)).mul (2*a i*b i)).add (Wv h (PP a b A B))).mul (SS a b A B)
  rw [mul_one,←add_assoc] at q
  refine q.eq fun x=>?_
  --> x : X
  --> ⊢ SS a b A B * (∑ i, ∑ i_1, 2 * a i * b i * (W (fun i => a i + b i) (PP a b A B) x * (((x i).ofLp i_1 - (A i).ofLp i_1) * ((x i).ofLp i_1 - (B i).ofLp i_1))) + MM.potential x * W (fun i => a i + b i) (PP a b A B) x) = …
  rw [mul_add,mul_left_comm,e];congr 1
  --> ⊢ SS a b A B * … = …
  simp only [Finset.mul_sum,Gd]
  --> ⊢ ∑ x_1, ∑ i, SS a b A B * (2 * a x_1 * b x_1 * (… * (((x x_1).ofLp i - (A x_1).ofLp i) * ((x x_1).ofLp i - (B x_1).ofLp i)))) = ∑ x_1, ∑ x_2, G a A x * (-2 * a x_1 * ((x x_1).ofLp x_2 - (A x_1).ofLp x_2)) * (G b B x * (-2 * b x_1 * ((x x_1).ofLp x_2 - (B x_1).ofLp x_2))) / 2
  refine Finset.sum_congr rfl fun i _=>Finset.sum_congr rfl fun k _=>?_
  --> i : Fin 5;  x✝¹ : i ∈ Finset.univ;  k : Fin 3;  x✝ : k ∈ Finset.univ
  --> ⊢ SS a b A B * (2 * a i * b i * (… * (((x i).ofLp k - (A i).ofLp k) * ((x i).ofLp k - (B i).ofLp k)))) = G a A x * (-2 * a i * ((x i).ofLp k - (A i).ofLp k)) * (G b B x * (-2 * b i * ((x i).ofLp k - (B i).ofLp k))) / 2
  linear_combination 2*a i*b i*(x i k-A i k)*(x i k-B i k)*e x
lemma trial {n} (c:Fin n→ℝ) (a:Fin n→Fin 5→ℝ) (A:Fin n→X) (h:∀s i,0<a s i) (f:X→ℝ) (hf:f=fun x=>∑ s,c s*G (a s) (A s) x) : HI (fun x=>f x^2) (∑ s,∑ t,c s*c t*SS (a s) (a t) (A s) (A t)) ∧ HI (fun x=>kinetic MM.mass f x+MM.potential x*f x^2) (∑ s,∑ t,c s*c t*(SS (a s) (a t) (A s) (A t)*(EE (a s) (a t) (A s) (A t)+NR))) := by
  have p (s t) := pair (fun i=>add_pos (h s i) (h t i)) (A s) (A t)
  --> p : ∀ (s t : Fin n), HI (fun x => G (a s) (A s) x * G (a t) (A t) x) (SS (a s) (a t) (A s) (A t)) ∧ HI (fun x => ∑ i, ∑ k, (fderiv ℝ (G (a s) (A s)) x) (ee i k) * (fderiv ℝ (G (a t) (A t)) x) (ee i k) / 2 + MM.potential x * (G (a s) (A s) x * G (a t) (A t) x)) (SS (a s) (a t) (A s) (A t) * (EE (a s) (a t) (A s) (A t) + NR))
  constructor
  --> ⊢ HI (fun x => f x ^ 2) (∑ s, ∑ t, c s * c t * SS (a s) (a t) (A s) (A t))
  · refine (HI.all fun s=>HI.all fun t=>(p s t).1.mul (c s*c t)).eq fun x=>?_
    --> x : X  ⊢ ∑ i, ∑ i_1, c i * c i_1 * (G (a i) (A i) x * G (a i_1) (A i_1) x) = f x ^ 2
    simp only [hf,sq,Finset.sum_mul_sum];congr! 2;/-> x✝¹ : Fin n;  a✝¹ : x✝¹ ∈ Finset.univ;  x✝ : Fin n;  a✝ : x✝ ∈ Finset.univ  ⊢ c x✝¹ * c x✝ * (G (a x✝¹) (A x✝¹) x * G (a x✝) (A x✝) x) = c x✝¹ * G (a x✝¹) (A x✝¹) x * (c x✝ * G (a x✝) (A x✝) x) -/ ring
  --> ⊢ HI (fun x => kinetic MM.mass f x + MM.potential x * f x ^ 2) (∑ s, ∑ t, c s * c t * (SS (a s) (a t) (A s) (A t) * (EE (a s) (a t) (A s) (A t) + NR)))
  refine (HI.all fun s=>HI.all fun t=>(p s t).2.mul (c s*c t)).eq fun x=>?_
  --> x : X
  --> ⊢ ∑ i, ∑ i_1, c i * c i_1 * (∑ i_2, ∑ k, (fderiv ℝ (G (a i) (A i)) x) (ee i_2 k) * (fderiv ℝ (G (a i_1) (A i_1)) x) (ee i_2 k) / 2 + MM.potential x * (G (a i) (A i) x * G (a i_1) (A i_1) x)) = …
  have d (v) : fderiv ℝ f x v=∑ s,c s*fderiv ℝ (G (a s) (A s)) x v := by
    rw [hf,(HasFDerivAt.fun_sum fun s _=>((Gc (a s) (A s)).differentiable (by simp) x).hasFDerivAt.const_mul (c s)).fderiv];/-> ⊢ (∑ i, c i • fderiv ℝ (G (a i) (A i)) x) v = ∑ s, c s * (fderiv ℝ (G (a s) (A s)) x) v -/ simp
  simp only [kin,d]
  --> ⊢ … = ∑ x_1, ∑ x_2, (∑ s, c s * (fderiv ℝ (G (a s) (A s)) x) (ee x_1 x_2)) ^ 2 / 2 + MM.potential x * f x ^ 2
  simp only [hf,sq,Finset.sum_mul_sum,Fin.sum_univ_five,Fin.sum_univ_three]
  simp only [Finset.sum_div,Finset.mul_sum,←Finset.sum_add_distrib]
  refine Finset.sum_congr rfl fun i _=>Finset.sum_congr rfl fun k _=>by ring
lemma ci {f g:X→ℝ} (h:HasCompactSupport f) (c:Continuous g) (z:∀x,f x=0 → g x=0) : Integrable g := c.integrable_of_hasCompactSupport (h.mono fun x a b=>a (z x b))
lemma dc {f:X→ℝ} (h:ContDiff ℝ 1 f) (v) : Continuous fun x=>fderiv ℝ f x v := (h.continuous_fderiv one_ne_zero).clm_apply continuous_const
lemma ibp {f F:X→ℝ} (h:ContDiff ℝ 1 f) (c:HasCompactSupport f) (k:ContDiff ℝ 1 F) (v) : HI (fun x=>fderiv ℝ F x v*f x+F x*fderiv ℝ f x v) 0 := by
  have a:Integrable fun x=>fderiv ℝ F x v*f x := ci c ((dc k v).mul h.continuous) (by simp +contextual)
  have b:Integrable fun x=>F x*fderiv ℝ f x v := ci (c.fderiv_apply ℝ v) (k.continuous.mul (dc h v)) (by simp +contextual)
  refine ⟨a.add b,?_⟩
  --> ⊢ ∫ (x : X), (fun x => (fderiv ℝ F x) v * f x + F x * (fderiv ℝ f x) v) x = 0
  rw [integral_add a b,integral_mul_fderiv_eq_neg_fderiv_mul_of_integrable a b (ci c (k.continuous.mul h.continuous) (by simp +contextual)) (fun x _=>k.differentiable one_ne_zero x) (fun x _=>h.differentiable one_ne_zero x)];/-> ⊢ (∫ (a : X), (fderiv ℝ F a) v * f a) + -∫ (x : X), (fderiv ℝ F x) v * f x = 0 -/ ring
lemma dm {f g:X→ℝ} (h:ContDiff ℝ 1 f) (k:ContDiff ℝ 1 g) (x v) : fderiv ℝ (fun x=>f x*g x) x v=f x*fderiv ℝ g x v+g x*fderiv ℝ f x v := by
  rw [fderiv_fun_mul (h.differentiable one_ne_zero x) (k.differentiable one_ne_zero x)];/-> ⊢ (f x • fderiv ℝ g x + g x • fderiv ℝ f x) v = f x * (fderiv ℝ g x) v + g x * (fderiv ℝ f x) v -/ simp
lemma ray (B:BddBelow (MM.energy '' {f|MM.IsState f})) {f:X→ℝ} (h:ContDiff ℝ (⊤:ℕ∞) f) (c:HasCompactSupport f) (p:Pauli 3 f) (n:0<∫ x,f x^2) : quantity ≤ MM.energy f/∫ x,f x^2 := by
  obtain ⟨a,ha⟩:∃a:ℝ,a^2=(∫ x,f x^2)⁻¹ := ⟨_,sq_sqrt (inv_pos.2 n).le⟩
  refine csInf_le B ⟨fun x=>a*f x,⟨by fun_prop,c.mul_left,fun i j u v x=>by simp [p i j u v x],by simp [mul_pow,integral_const_mul,ha,n.ne']⟩,?_⟩
  --> ⊢ ((molecule 5 3 nuclei).energy fun x => a * f x) = MM.energy f / ∫ (x : X), f x ^ 2
  rw [div_eq_inv_mul,←ha];unfold Particles.energy
  --> ⊢ ∫ (x : Fin 5 → Space), kinetic (molecule 5 3 nuclei).mass (fun x => a * f x) x + (molecule 5 3 nuclei).potential x * (fun x => a * f x) x ^ 2 = a ^ 2 * ∫ (x : Fin 5 → Space), kinetic MM.mass f x + MM.potential x * f x ^ 2
  rw [←integral_const_mul];congr 1;ext x
  --> x : Fin 5 → Space  ⊢ … = a ^ 2 * (kinetic MM.mass f x + MM.potential x * f x ^ 2)
  simp [kin,fderiv_const_mul (h.differentiable (by simp) x),Fin.sum_univ_five,Fin.sum_univ_three];ring
lemma cut {u g:X→ℝ} (c:Continuous u) (s:HasCompactSupport u) (I:Integrable g) : ∃F:ℝ→ℝ,Continuous F ∧ F 0=u 0*(∫ x,g x) ∧ ∀t,HI (fun x=>u (t•x)*g x) (F t) := by
  obtain ⟨C,b⟩:=s.exists_bound_of_continuous c
  --> C : ℝ;  b : ∀ (x : X), ‖u x‖ ≤ C
  have i (t:ℝ) : Integrable fun x=>u (t•x)*g x := I.bdd_mul (Continuous.aestronglyMeasurable (by fun_prop)) (.of_forall fun x=>b _)
  refine ⟨fun t=>∫ x,u (t•x)*g x,?_,by simp [integral_const_mul],fun t=>⟨i t,rfl⟩⟩
  --> ⊢ Continuous fun t => ∫ (x : X), u (t • x) * g x
  exact continuous_of_dominated (fun t=>(i t).1) (fun t=>.of_forall fun x=>by rw [norm_mul];exact mul_le_mul_of_nonneg_right (b _) (norm_nonneg _)) (I.norm.const_mul C) (.of_forall fun x=>by fun_prop)
lemma upper (B:BddBelow (MM.energy '' {f|MM.IsState f})) {f:X→ℝ} {S E} (h:ContDiff ℝ (⊤:ℕ∞) f) (p:Pauli 3 f) (s:HI (fun x=>f x^2) S) (e:HI (fun x=>kinetic MM.mass f x+MM.potential x*f x^2) E) (n:0<S) : quantity ≤ E/S := by
  obtain ⟨u,uc,us,u0,up⟩:∃u:X→ℝ,ContDiff ℝ (⊤:ℕ∞) u ∧ HasCompactSupport u ∧ u 0=1 ∧ ∀(σ:Equiv.Perm (Fin 5)) (t:ℝ) (x:X),u (t•(x∘σ))=u (t•x) := by
    let b:ContDiffBump (0:Space) := ⟨1,2,one_pos,one_lt_two⟩
    refine ⟨fun x=>∏ i,b (x i),contDiff_prod fun i _=>b.contDiff.comp (by fun_prop),?_,?_,fun σ t x=>Equiv.prod_comp σ fun i=>b (t•x i)⟩
    --> ⊢ HasCompactSupport fun x => ∏ i, ↑b (x i)
    · refine .intro (isCompact_univ_pi fun _=>b.hasCompactSupport) fun x m=>?_
      --> x : X;  m : x ∉ Set.univ.pi fun x => tsupport ↑b  ⊢ ∏ i, ↑b (x i) = 0
      obtain ⟨i,m⟩:=not_forall.1 (mt Set.mem_univ_pi.2 m)
      --> i : Fin 5;  m : x i ∉ tsupport ↑b
      exact Finset.prod_eq_zero (Finset.mem_univ i) (image_eq_zero_of_notMem_tsupport m)
    --> ⊢ (fun x => ∏ i, ↑b (x i)) 0 = 1
    · simp [b.one_of_mem_closedBall (Metric.mem_closedBall_self b.rIn_pos.le)]
  have u1:ContDiff ℝ 1 u := uc.of_le (by simp)
  have f1:ContDiff ℝ 1 f := h.of_le (by simp)
  let d (v x:X) := fderiv ℝ u x v
  have d1 (v) : ContDiff ℝ 1 (d v) := (uc.fderiv_right (m:=1) (by norm_cast)).clm_apply contDiff_const
  have sc {g:X→ℝ} (k:ContDiff ℝ 1 g) (t:ℝ) : ContDiff ℝ 1 fun x=>g (t•x) := by fun_prop
  have sd (g:X→ℝ) (t:ℝ) (x v) : fderiv ℝ (fun x=>g (t•x)) x v=t*fderiv ℝ g (t•x) v := by rw [fderiv_comp_smul];/-> ⊢ (t • fderiv ℝ g (t • x)) v = t * (fderiv ℝ g (t • x)) v -/ rfl
  obtain ⟨N,Nc,N0,Ni⟩:=cut (u1.mul u1).continuous us.mul_left s.1
  --> N : ℝ → ℝ;  Nc : Continuous N;  N0 : N 0 = u 0 * u 0 * ∫ (x : X), f x ^ 2
  --> Ni : ∀ (t : ℝ), HI (fun x => u (t • x) * u (t • x) * f x ^ 2) (N t)
  obtain ⟨F,Fc,F0,Fi⟩:=cut (u1.mul u1).continuous us.mul_left e.1
  --> F : ℝ → ℝ;  Fc : Continuous F
  --> F0 : F 0 = u 0 * u 0 * ∫ (x : X), kinetic MM.mass f x + MM.potential x * f x ^ 2
  --> Fi : ∀ (t : ℝ), HI (fun x => u (t • x) * u (t • x) * (kinetic MM.mass f x + MM.potential x * f x ^ 2)) (F t)
  choose R Rc _ Ri using fun v=>cut (u:=fun x=>u x*fderiv ℝ (d v) x v) (u1.continuous.mul (dc (d1 v) v)) us.mul_right s.1
  --> R : X → ℝ → ℝ;  Rc : ∀ (v : X), Continuous (R v)
  --> h✝ : ∀ (v : X), R v 0 = u 0 * (fderiv ℝ (d v) 0) v * ∫ (x : X), f x ^ 2
  --> Ri : ∀ (v : X) (t : ℝ), HI (fun x => u (t • x) * (fderiv ℝ (d v) (t • x)) v * f x ^ 2) (R v t)
  simp only [u0,one_mul,s.2,e.2] at N0 F0
  --> N0 : N 0 = S;  F0 : F 0 = E
  have L:ContinuousAt (fun t=>(F t-∑ i,∑ k,t^2/2*R (ee i k) t)/N t) 0 := ContinuousAt.div (Continuous.continuousAt (by fun_prop)) Nc.continuousAt (N0 ▸ n.ne')
  have L:=L.tendsto.mono_left (nhdsWithin_le_nhds (s:={0}ᶜ))
  --> L : Tendsto … (𝓝[≠] 0) (𝓝 ((F 0 - ∑ i, ∑ k, 0 ^ 2 / 2 * R (ee i k) 0) / N 0))
  rw [show (F 0-∑ i,∑ k,(0:ℝ)^2/2*R (ee i k) 0)/N 0=E/S by simp [N0,F0]] at L
  --> L : Tendsto (fun t => (F t - ∑ i, ∑ k, t ^ 2 / 2 * R (ee i k) t) / N t) (𝓝[≠] 0) (𝓝 (E / S))
  apply ge_of_tendsto L
  --> ⊢ ∀ᶠ (c : ℝ) in 𝓝[≠] 0, quantity ≤ (F c - ∑ i, ∑ k, c ^ 2 / 2 * R (ee i k) c) / N c
  filter_upwards [self_mem_nhdsWithin,nhdsWithin_le_nhds ((Nc.tendsto 0).eventually (lt_mem_nhds (N0 ▸ n)))] with t t0 tp
  --> t : ℝ;  t0 : t ∈ {0}ᶜ;  tp : 0 < N t  ⊢ quantity ≤ (F t - ∑ i, ∑ k, t ^ 2 / 2 * R (ee i k) t) / N t
  have cs:HasCompactSupport fun x=>u (t•x) := us.comp_smul t0
  have a:HI (fun x=>(u (t•x)*f x)^2) (N t) := (Ni t).eq fun x=>by ring
  have r:=ray B (f:=fun x=>u (t•x)*f x) (by fun_prop) cs.mul_right (fun i j a b x=>by simp only [up,p i j a b x,mul_neg]) (by rw [a.2];/-> ⊢ 0 < N t -/ exact tp)
  --> r : quantity ≤ (MM.energy fun x => u (t • x) * f x) / ∫ (x : X), (u (t • x) * f x) ^ 2
  rw [a.2] at r
  --> r : quantity ≤ (MM.energy fun x => u (t • x) * f x) / N t
  refine r.trans_eq ?_;congr 1
  --> ⊢ (MM.energy fun x => u (t • x) * f x) = F t - ∑ i, ∑ k, t ^ 2 / 2 * R (ee i k) t
  have q:=((Fi t).sub (HI.all fun i=>HI.all fun k=>(Ri (ee i k) t).mul (t^2/2))).add (HI.all fun i=>HI.all fun k=>(ibp ((sc u1 t).mul (sc (d1 (ee i k)) t)) cs.mul_right (f1.mul f1) (ee i k)).mul (t/2))
  simp only [mul_zero,Finset.sum_const_zero,add_zero] at q
  --> q : HI (fun x => u (t • x) * u (t • x) * (kinetic MM.mass f x + MM.potential x * f x ^ 2) - ∑ i, ∑ i_1, t ^ 2 / 2 * (u (t • x) * (fderiv ℝ (d (ee i i_1)) (t • x)) (ee i i_1) * f x ^ 2) + ∑ i, ∑ i_1, t / 2 * ((fderiv ℝ (fun x => f x * f x) x) (ee i i_1) * (u (t • x) * d (ee i i_1) (t • x)) + f x * f x * (fderiv ℝ (fun x => u (t • x) * d (ee i i_1) (t • x)) x) (ee i i_1))) (F t - ∑ i, ∑ i_1, t ^ 2 / 2 * R (ee i i_1) t)
  refine (q.eq fun x=>?_).2
  --> x : X  ⊢ (long)
  simp only [kin,dm f1 f1,dm (sc u1 t) f1,dm (sc u1 t) (sc (d1 _) t),sd]
  simp only [Fin.sum_univ_five,Fin.sum_univ_three,d];ring

def rho (e:ℝ) (y:Space) := √(∑ k,y k^2+e^2)
lemma rp {e:ℝ} (h:e≠0) (y) : 0<rho e y := by unfold rho;/-> ⊢ 0 < √(∑ k, y.ofLp k ^ 2 + e ^ 2) -/ positivity
lemma rg (e y) : ‖y‖ ≤ rho e y := le_sqrt_of_sq_le (by rw [ns];nlinarith)
def fld (A:ℝ→ℝ) (e:ℝ) (C:Space) (i:Fin 5) (k:Fin 3) (x:X) := A (rho e (x i-C))/rho e (x i-C)*(x i-C) k
lemma fc {A e} (h:ContDiff ℝ 1 A) (n:e≠0) (C i k) : ContDiff ℝ 1 (fld A e C i k) := by
  have r:ContDiff ℝ 1 fun x:X=>rho e (x i-C) := ContDiff.sqrt (by fun_prop) fun x=>by positivity
  exact ((h.comp r).div r fun x=>(rp n _).ne').mul (by fun_prop)
def gg (A:ℝ→ℝ) (Z r:ℝ) := deriv A r/2+(A r-Z)/r-A r^2/2
lemma fd {A e} (h:ContDiff ℝ 1 A) (n:e≠0) (m:∀r,0<r→0 ≤ A r ∧ deriv A r ≤ 0) (Z C i x) : gg A Z (rho e (x i-C))+Z/rho e (x i-C) ≤ ∑ k,(fderiv ℝ (fld A e C i k) x (ee i k)-fld A e C i k x^2)/2 := by
  have p:=rp n (x i-C)
  --> p : 0 < rho e (x i - C)
  have s:rho e (x i-C)^2=_ := sq_sqrt (by positivity)
  --> s : rho e (x i - C) ^ 2 = ∑ k, (x i - C).ofLp k ^ 2 + e ^ 2
  generalize hr:rho e (x i-C)=r at *
  --> r : ℝ;  hr : rho e (x i - C) = r;  p : 0 < r;  s : r ^ 2 = ∑ k, (x i - C).ofLp k ^ 2 + e ^ 2
  --> ⊢ gg A Z r + Z / r ≤ ∑ k, ((fderiv ℝ (fld A e C i k) x) (ee i k) - fld A e C i k x ^ 2) / 2
  have d (k) : (fderiv ℝ (fld A e C i k) x (ee i k)-fld A e C i k x^2)/2=A r/r/2-(A r/r-deriv A r+A r^2)/2*((x i-C) k^2/r^2) := by
    have l (j) : HasDerivAt (fun t:ℝ=>((x+t•ee i k) i-C) j) (1*ee i k i j) 0 := (((hasDerivAt_id' (0:ℝ)).mul_const _).const_add (x i j)).sub_const (C j)
    have R:HasDerivAt (fun t:ℝ=>rho e ((x+t•ee i k) i-C)) ((x i-C) k/r) 0 := by
      refine (((HasDerivAt.fun_sum (u:=Finset.univ) fun j _=>(l j).fun_pow 2).add_const (e^2)).sqrt (by positivity)).congr_deriv ?_
      --> ⊢ (∑ i_1, ↑2 * ((x + 0 • ee i k) i - C).ofLp i_1 ^ (2 - 1) * (1 * (ee i k i).ofLp i_1)) / (2 * √(∑ i_1, ((x + 0 • ee i k) i - C).ofLp i_1 ^ 2 + e ^ 2)) = (x i - C).ofLp k / r
      simp [←hr,rho,ee];/-> ⊢ 2 * ((x i).ofLp k - C.ofLp k) / (2 * √(∑ x_1, ((x i).ofLp x_1 - C.ofLp x_1) ^ 2 + e ^ 2)) = ((x i).ofLp k - C.ofLp k) / √(∑ k, ((x i).ofLp k - C.ofLp k) ^ 2 + e ^ 2) -/ ring
    rw [ld ((fc h n C i k).differentiable one_ne_zero x) ((((h.differentiable one_ne_zero _).hasDerivAt.comp 0 R).fun_div R (rp n _).ne').fun_mul (l k))]
    --> ⊢ ((deriv A (rho e ((x + 0 • ee i k) i - C)) * ((x i - C).ofLp k / r) * rho e ((x + 0 • ee i k) i - C) - (A ∘ fun t => rho e ((x + t • ee i k) i - C)) 0 * ((x i - C).ofLp k / r)) / rho e ((x + 0 • ee i k) i - C) ^ 2 * ((x + 0 • ee i k) i - C).ofLp k + (A ∘ fun t => rho e ((x + t • ee i k) i - C)) 0 / rho e ((x + 0 • ee i k) i - C) * (1 * (ee i k i).ofLp k) - fld A e C i k x ^ 2) / 2 = …
    simp [fld,hr,ee];field_simp;/-> ⊢ ((x i).ofLp k - C.ofLp k) ^ 2 * (deriv A r * r - A r) + r ^ 2 * A r - ((x i).ofLp k - C.ofLp k) ^ 2 * r * A r ^ 2 = r ^ 2 * A r - ((x i).ofLp k - C.ofLp k) ^ 2 * (A r - deriv A r * r + r * A r ^ 2) -/ ring
  simp only [d]
  --> ⊢ gg A Z r + Z / r ≤ ∑ x_1, (A r / r / 2 - (A r / r - deriv A r + A r ^ 2) / 2 * ((x i - C).ofLp x_1 ^ 2 / r ^ 2))
  rw [Finset.sum_sub_distrib,←Finset.mul_sum,←Finset.sum_div _ _ (r^2)]
  --> ⊢ gg A Z r + Z / r ≤ ∑ x, A r / r / 2 - (A r / r - deriv A r + A r ^ 2) / 2 * ((∑ i_1, (x i - C).ofLp i_1 ^ 2) / r ^ 2)
  have a:(∑ k,(x i-C) k^2)/r^2 ≤ 1 := (div_le_one (by positivity)).2 (by nlinarith)
  have b:0 ≤ A r/r-deriv A r+A r^2 := by nlinarith [div_nonneg (m r p).1 p.le,(m r p).2]
  have:=mul_le_mul_of_nonneg_left a b
  --> this : (A r / r - deriv A r + A r ^ 2) * ((∑ k, (x i - C).ofLp k ^ 2) / r ^ 2) ≤ (A r / r - deriv A r + A r ^ 2) * 1
  rw [gg,sub_div,Fin.sum_univ_three];/-> ⊢ deriv A r / 2 + (A r / r - Z / r) - A r ^ 2 / 2 + Z / r ≤ A r / r / 2 + A r / r / 2 + A r / r / 2 - … -/ linarith
lemma lower (A:Fin 4→ℝ→ℝ) (u:ℝ→ℝ) (E:ℝ) (hA:∀a,ContDiff ℝ 1 (A a)) (m:∀a r,0<r→0 ≤ A a r ∧ deriv (A a) r ≤ 0)
 (hu:∀r s,0<r+s→u r+u s ≤ 1/(r+s))
 (H:∀r:Fin 4→ℝ,(∀a,0<r a)→(∀a b,‖RR a-RR b‖ ≤ r a+r b)→(∀a b,a<b→A a (r a)=0∨A b (r b)=0) ∧ E ≤ ∑ a,gg (A a) (ZZ a) (r a)+4*u (r 0)) {f} (st:MM.IsState f) : 5*E+NR ≤ MM.energy f := by
  obtain ⟨h,c,-,n⟩:=st
  --> h : ContDiff ℝ (↑⊤) f;  c : HasCompactSupport f;  n : ∫ (x : Fin 5 → Space), f x ^ 2 = 1
  have h:ContDiff ℝ 1 f := h.of_le (by simp)
  have hc:=h.continuous
  --> hc : Continuous f
  have N:HI (fun x=>f x^2) 1 := .pos n one_pos
  have K:HI _ _ := HI.all fun i=>HI.all fun k=>(⟨ci (g:=fun x=>fderiv ℝ f x (ee i k)^2/2) (c.fderiv_apply ℝ (ee i k)) (((dc h _).pow 2).div_const 2) (by simp +contextual),rfl⟩:HI _ _)
  --> K : HI (fun x => ∑ i, ∑ i_1, (fderiv ℝ f x) (ee i i_1) ^ 2 / 2) (∑ i, ∑ i_1, ∫ (x : X), (fderiv ℝ f x) (ee i i_1) ^ 2 / 2)
  obtain ⟨T,K⟩:∃T,HI (kinetic MM.mass f) T := ⟨_,K.eq fun x=>(kin f x).symm⟩
  have o:∀_:Fin 5,(0:ℝ)<1 := fun _=>one_pos
  --> o : ∀ (x : Fin 5), 0 < 1
  have lim (D:X→Space) (cd:Continuous D) (z:∀ᵐ x,D x≠0) (I:Integrable fun x=>W (fun _=>1) 0 x/‖D x‖) : ∃F:ℝ→ℝ,Continuous F ∧ ∀e,HI (fun x=>f x^2/rho e (D x)) (F e) := by
    have w (x) := (Wp o 0 x).ne'
    --> w : ∀ (x : X), W (fun i => 1) 0 x ≠ 0
    have q:Continuous fun x=>f x^2/W (fun _=>1) 0 x := (hc.pow 2).div (Wc _ _) w
    --> q : Continuous fun x => f x ^ 2 / W (fun x => 1) 0 x
    obtain ⟨C,b⟩:=q.bounded_above_of_compact_support (c.mono fun x a b=>a (by simp [b]))
    --> C : ℝ;  b : ∀ (x : Fin 5 → Space), ‖f x ^ 2 / W (fun x => 1) 0 x‖ ≤ C
    have J:Integrable fun x=>f x^2/‖D x‖ := (I.bdd_mul q.aestronglyMeasurable (.of_forall b)).congr (.of_forall fun x=>by have:=w x;dsimp only;/-> x : X;  this : W (fun i => 1) 0 x ≠ 0  ⊢ f x ^ 2 / W (fun x => 1) 0 x * (W (fun x => 1) 0 x / ‖D x‖) = f x ^ 2 / ‖D x‖ -/ field_simp)
    have M (e) : AEStronglyMeasurable (fun x=>f x^2/rho e (D x)) volume := ((hc.pow 2).measurable.div (Continuous.measurable (by unfold rho;fun_prop))).aestronglyMeasurable
    have B (e) : ∀ᵐ x,‖f x^2/rho e (D x)‖ ≤ f x^2/‖D x‖ := z.mono fun x z=>by
      --> e : ℝ;  x : X;  z : D x ≠ 0  ⊢ ‖f x ^ 2 / rho e (D x)‖ ≤ f x ^ 2 / ‖D x‖
      rw [norm_of_nonneg (by unfold rho;positivity)];/-> ⊢ f x ^ 2 / rho e (D x) ≤ f x ^ 2 / ‖D x‖ -/ exact div_le_div_of_nonneg_left (sq_nonneg _) (norm_pos_iff.2 z) (rg _ _)
    exact ⟨_,continuous_of_dominated M B J (z.mono fun x z=>continuous_const.div (by unfold rho;fun_prop) fun e=>((norm_pos_iff.2 z).trans_le (rg _ _)).ne'),fun e=>⟨J.mono' (M e) (B e),rfl⟩⟩
  choose U Uc Ui using fun i a=>lim (fun x=>x i-RR a) (by fun_prop) ((Measure.ae_eval_ne (fun _:Fin 5=>(volume:Measure Space)) i (RR a)).mono fun x=>sub_ne_zero.2) (Wn o 0 i _).1
  --> U : Fin 5 → Fin 4 → ℝ → ℝ;  Uc : ∀ (i : Fin 5) (a : Fin 4), Continuous (U i a)
  --> Ui : ∀ (i : Fin 5) (a : Fin 4) (e : ℝ), HI (fun x => f x ^ 2 / rho e (x i - RR a)) (U i a e)
  have ne (i j:Fin 5) : ∀ᵐ x:X,j < i → x i-x j≠0 := by
    by_cases l:j < i
    swap;/-> l : ¬j < i -/ simp [l]
    --> l : j < i
    let L:X→ₗ[ℝ]Space := (LinearMap.proj i : X →ₗ[ℝ] Space)-(LinearMap.proj j : X →ₗ[ℝ] Space)
    have z:=Measure.addHaar_submodule volume L.ker (fun t=>by
      --> t : L.ker = ⊤  ⊢ False
      have q:ee i 0∈L.ker := by rw [t];/-> ⊢ ee i 0 ∈ ⊤ -/ trivial
      simp [L,ee,l.ne] at q)
    --> z : volume ↑L.ker = 0
    exact (measure_eq_zero_iff_ae_notMem.1 z).mono fun x a _=>a
  have re (i j:Fin 5) (l:j∈Finset.Iio i) : HI (fun x=>f x^2/rho 0 (x i-x j)) (∫ x,f x^2/rho 0 (x i-x j)) := by
    rw [Finset.mem_Iio] at l
    --> l : j < i
    obtain ⟨F,-,q⟩:=lim (fun x=>x i-x j) (by fun_prop) ((ne i j).mono fun x a=>a l) (We o 0 i j l.ne).1
    --> F : ℝ → ℝ;  q : ∀ (e : ℝ), HI (fun x => f x ^ 2 / rho e (x i - x j)) (F e)
    exact ⟨(q 0).1,rfl⟩
  have r0 (y) : rho 0 y=‖y‖ := by simp [rho,←ns]
  let V (e) (x:X) := ∑ i,((∑ j∈Finset.Iio i,1/‖x i-x j‖)-∑ a,ZZ a/rho e (x i-RR a))+NR
  obtain ⟨F,Fi,Fc⟩:∃F:ℝ→ℝ,(∀e,HI (fun x=>kinetic MM.mass f x+V e x*f x^2) (F e)) ∧ Continuous F := by
    refine ⟨_,fun e=>(K.add ((HI.all fun i=>(HI.sum _ (re i)).sub (HI.all fun a=>(Ui i a e).mul (ZZ a))).add (N.mul NR))).eq fun x=>?_,by fun_prop⟩
    --> e : ℝ;  x : X
    --> ⊢ kinetic MM.mass f x + (∑ i, (∑ i_1 < i, f x ^ 2 / rho 0 (x i - x i_1) - ∑ i_1, ZZ i_1 * (f x ^ 2 / rho e (x i - RR i_1))) + NR * f x ^ 2) = …
    simp only [V,r0,add_mul,Finset.sum_mul,sub_mul,div_mul_eq_mul_div,one_mul,mul_div_assoc]
  rw [show MM.energy f=F 0 by rw [←(Fi 0).2];/-> ⊢ MM.energy f = ∫ (x : X), (fun x => kinetic MM.mass f x + V 0 x * f x ^ 2) x -/ simp only [Particles.energy,pot,V,r0]]
  --> ⊢ 5 * E + NR ≤ F 0
  apply ge_of_tendsto ((Fc.tendsto 0).mono_left (nhdsWithin_le_nhds (s:={0}ᶜ)))
  --> ⊢ ∀ᶠ (c : ℝ) in 𝓝[≠] 0, 5 * E + NR ≤ F c
  filter_upwards [self_mem_nhdsWithin] with e (e0:e≠0)
  --> e : ℝ;  e0 : e ≠ 0  ⊢ 5 * E + NR ≤ F e
  let Y (a) := fld (A a) e (RR a)
  have q:=(N.mul (5*E+NR)).add (HI.all fun i=>HI.all fun k=>HI.all fun a=>(ibp (F:=Y a i k) (h.mul h) c.mul_left (fc (hA a) e0 (RR a) i k) (ee i k)).mul (-1/2))
  --> q : HI (fun x => (5 * E + NR) * f x ^ 2 + ∑ i, ∑ i_1, ∑ i_2, -1 / 2 * ((fderiv ℝ (Y i_2 i i_1) x) (ee i i_1) * (f x * f x) + Y i_2 i i_1 x * (fderiv ℝ (fun x => f x * f x) x) (ee i i_1))) ((5 * E + NR) * 1 + ∑ i, ∑ i, ∑ i, -1 / 2 * 0)
  simp only [mul_zero,Finset.sum_const_zero,add_zero,mul_one,dm h h] at q
  --> q : HI (fun x => (5 * E + NR) * f x ^ 2 + ∑ x_1, ∑ x_2, ∑ x_3, -1 / 2 * ((fderiv ℝ (Y x_3 x_1 x_2) x) (ee x_1 x_2) * (f x * f x) + Y x_3 x_1 x_2 x * (f x * (fderiv ℝ f x) (ee x_1 x_2) + f x * (fderiv ℝ f x) (ee x_1 x_2)))) (5 * E + NR)
  rw [←q.2,←(Fi e).2];apply integral_mono_ae q.1 (Fi e).1
  --> ⊢ (fun x => (5 * E + NR) * f x ^ 2 + ∑ x_1, ∑ x_2, ∑ x_3, -1 / 2 * ((fderiv ℝ (Y x_3 x_1 x_2) x) (ee x_1 x_2) * (f x * f x) + Y x_3 x_1 x_2 x * (f x * (fderiv ℝ f x) (ee x_1 x_2) + f x * (fderiv ℝ f x) (ee x_1 x_2)))) ≤ᵐ[volume] fun x => kinetic MM.mass f x + V e x * f x ^ 2
  filter_upwards [ae_all_iff.2 fun i=>ae_all_iff.2 (ne i)] with x nx
  --> x : X;  nx : ∀ (i i_1 : Fin 5), i_1 < i → x i - x i_1 ≠ 0
  --> ⊢ (5 * E + NR) * f x ^ 2 + ∑ x_1, ∑ x_2, ∑ x_3, -1 / 2 * ((fderiv ℝ (Y x_3 x_1 x_2) x) (ee x_1 x_2) * (f x * f x) + Y x_3 x_1 x_2 x * (f x * (fderiv ℝ f x) (ee x_1 x_2) + f x * (fderiv ℝ f x) (ee x_1 x_2))) ≤ kinetic MM.mass f x + V e x * f x ^ 2
  have H (i) := H (fun a=>rho e (x i-RR a)) (fun a=>rp e0 _) fun a b=>by
    --> i : Fin 5;  a b : Fin 4  ⊢ ‖RR a - RR b‖ ≤ rho e (x i - RR a) + rho e (x i - RR b)
    have:=dist_triangle_left (RR a) (RR b) (x i)
    --> this : dist (RR a) (RR b) ≤ dist (x i) (RR a) + dist (x i) (RR b)
    simp only [dist_eq_norm] at this
    --> this : ‖RR a - RR b‖ ≤ ‖x i - RR a‖ + ‖x i - RR b‖
    exact this.trans (add_le_add (rg _ _) (rg _ _))
  --> H : ∀ (i : Fin 5), (∀ (a b : Fin 4), a < b → A a (rho e (x i - RR a)) = 0 ∨ A b (rho e (x i - RR b)) = 0) ∧ E ≤ ∑ a, gg (A a) (ZZ a) (rho e (x i - RR a)) + 4 * u (rho e (x i - RR 0))
  let Q (i k a) := (fderiv ℝ (Y a i k) x (ee i k)-Y a i k x^2)/2
  have a (i k) : ∑ a, -1/2*(fderiv ℝ (Y a i k) x (ee i k)*(f x*f x)+Y a i k x*(f x*fderiv ℝ f x (ee i k)+f x*fderiv ℝ f x (ee i k))) ≤ fderiv ℝ f x (ee i k)^2/2-(∑ a,Q i k a)*f x^2 := by
    have z (a b) (l:a<b) : Y a i k x*Y b i k x*f x^2=0 := by
      rcases (H i).1 a b l with z|z <;> simp [Y,fld,z]
    simp only [Q,Fin.sum_univ_four]
    linarith only [z 0 1 (by decide),z 0 2 (by decide),z 1 2 (by decide),z 0 3 (by decide),z 1 3 (by decide),z 2 3 (by decide),sq_nonneg (fderiv ℝ f x (ee i k)+(Y 0 i k x+Y 1 i k x+Y 2 i k x+Y 3 i k x)*f x)]
  have b (i) : E-4*u (rho e (x i-RR 0))+∑ a,ZZ a/rho e (x i-RR a) ≤ ∑ k,∑ a,Q i k a := by
    rw [Finset.sum_comm]
    --> ⊢ E - 4 * u (rho e (x i - RR 0)) + ∑ a, ZZ a / rho e (x i - RR a) ≤ ∑ y, ∑ x, Q i x y
    refine le_trans ?_ (Finset.sum_le_sum fun a _=>fd (hA a) e0 (m a) (ZZ a) (RR a) i x)
    --> ⊢ … ≤ ∑ i_1, (gg (A i_1) (ZZ i_1) (rho e (x i - RR i_1)) + ZZ i_1 / rho e (x i - RR i_1))
    rw [Finset.sum_add_distrib];/-> ⊢ … ≤ ∑ x_1, gg (A x_1) (ZZ x_1) (rho e (x i - RR x_1)) + ∑ x_1, ZZ x_1 / rho e (x i - RR x_1) -/ linarith only [(H i).2]
  have r:∑ i,∑ j∈Finset.Iio i,(u (rho e (x i-RR 0))+u (rho e (x j-RR 0))) ≤ ∑ i,∑ j∈Finset.Iio i,1/‖x i-x j‖ := by
    refine Finset.sum_le_sum fun i _=>Finset.sum_le_sum fun j l=>(hu _ _ (add_pos (rp e0 _) (rp e0 _))).trans (one_div_le_one_div_of_le (norm_pos_iff.2 (nx i j (Finset.mem_Iio.1 l))) ?_)
    --> i : Fin 5;  x✝ : i ∈ Finset.univ;  j : Fin 5;  l : j ∈ Finset.Iio i
    --> ⊢ ‖x i - x j‖ ≤ rho e (x i - RR 0) + rho e (x j - RR 0)
    have:=dist_triangle_right (x i) (x j) (RR 0)
    --> this : dist (x i) (x j) ≤ dist (x i) (RR 0) + dist (x j) (RR 0)
    simp only [dist_eq_norm] at this
    --> this : ‖x i - x j‖ ≤ ‖x i - RR 0‖ + ‖x j - RR 0‖
    exact this.trans (add_le_add (rg _ _) (rg _ _))
  have v:5*E+NR ≤ V e x+∑ i,∑ k,∑ a,Q i k a := by
    conv_lhs at r => simp [←Finset.filter_gt_eq_Iio,Finset.sum_filter,Fin.sum_univ_five]
    simp only [V,Fin.sum_univ_five] at r ⊢
    linarith only [r,b 0,b 1,b 2,b 3,b 4]
  have s:=Finset.sum_le_sum (s:=.univ) fun i _=>Finset.sum_le_sum (s:=.univ) fun k _=>a i k
  --> s : ∑ i, ∑ i_1, ∑ a, -1 / 2 * ((fderiv ℝ (Y a i i_1) x) (ee i i_1) * (f x * f x) + Y a i i_1 x * (f x * (fderiv ℝ f x) (ee i i_1) + f x * (fderiv ℝ f x) (ee i i_1))) ≤ ∑ i, ∑ i_1, ((fderiv ℝ f x) (ee i i_1) ^ 2 / 2 - (∑ a, Q i i_1 a) * f x ^ 2)
  simp only [Finset.sum_sub_distrib,←Finset.sum_mul] at s
  --> s : … ≤ ∑ x_1, ∑ x_2, (fderiv ℝ f x) (ee x_1 x_2) ^ 2 / 2 - (∑ i, ∑ i_1, ∑ a, Q i i_1 a) * f x ^ 2
  rw [kin];/-> ⊢ … ≤ ∑ i, ∑ k, (fderiv ℝ f x) (ee i k) ^ 2 / 2 + V e x * f x ^ 2 -/ linarith only [s,mul_le_mul_of_nonneg_right v (sq_nonneg (f x))]
open Numerics
def AA (a:ℕ) (r:ℝ) := ∑ j∈Finset.range (nk a),wt a j*max (kn a j-r) 0^2
lemma hd (x:ℝ) : HasDerivAt (fun x:ℝ=>max x 0^2) (2*max x 0) x := …  -- left out, as it's proved elsewhere
lemma Ad (a r) : HasDerivAt (AA a) (-2*∑ j∈Finset.range (nk a),wt a j*max (kn a j-r) 0^1) r := by
  rw [Finset.mul_sum]
  --> ⊢ HasDerivAt (AA a) (∑ i ∈ Finset.range (nk a), -2 * (wt a i * max (kn a i - r) 0 ^ 1)) r
  exact HasDerivAt.fun_sum fun j _=>(((hd _).comp r ((hasDerivAt_id' r).const_sub (kn a j))).const_mul (wt a j)).congr_deriv (by ring)
lemma Ac (a) : ContDiff ℝ 1 (AA a) := contDiff_one_iff_deriv.2 ⟨fun r=>(Ad a r).differentiableAt,by rw [funext fun r=>(Ad a r).deriv];/-> ⊢ Continuous fun r => -2 * ∑ j ∈ Finset.range (nk a), wt a j * max (kn a j - r) 0 ^ 1 -/ fun_prop⟩
lemma enc (a p) {x y r:ℝ} (h:x ≤ r) (k:r ≤ y) : lo a p x y ≤ ∑ j∈Finset.range (nk a),wt a j*max (kn a j-r) 0^p ∧ ∑ j∈Finset.range (nk a),wt a j*max (kn a j-r) 0^p ≤ hi a p x y := by
  constructor <;> refine Finset.sum_le_sum fun j _=>?_
  --> j : ℕ;  x✝ : j ∈ Finset.range (nk a)
  --> ⊢ min (wt a j * max (kn a j - x) 0 ^ p) (wt a j * max (kn a j - y) 0 ^ p) ≤ wt a j * max (kn a j - r) 0 ^ p
  all_goals
    have u:max (kn a j-r) 0^p ≤ max (kn a j-x) 0^p := by gcongr
    have v:max (kn a j-y) 0^p ≤ max (kn a j-r) 0^p := by gcongr
    simp only [min_le_iff,le_max_iff]
    rcases le_total 0 (wt a j) with w|w <;> first | (left;nlinarith) | (right;nlinarith)
lemma rad {a:ℕ} {L Z:ℝ} (T:ℝ → ℝ) (l:0<L) (k:∀j<nk a,kn a j ≤ L)
 (h:∀n:ℕ,n<1048576 → 0 ≤ lo a 2 (xx L n) (xx L (n+1)) ∧ 0 ≤ lo a 1 (xx L n) (xx L (n+1)) ∧ Z ≤ cell a (xx L n) (xx L (n+1)) (T (xx L (n+1)))) (r:ℝ) (p:0<r) :
 (0 ≤ AA a r ∧ deriv (AA a) r ≤ 0) ∧ (L ≤ r → AA a r=0 ∧ gg (AA a) Z r= -(Z/r)) ∧ (r<L → ∃y,r ≤ y ∧ y ≤ L ∧ T y ≤ gg (AA a) Z r) := by
  rcases le_or_gt L r with o|o
  --> o : L ≤ r
  · have z (p:ℕ) (n:p≠0) : ∑ j∈Finset.range (nk a),wt a j*max (kn a j-r) 0^p=0 := Finset.sum_eq_zero fun j m=>by simp [(k j (Finset.mem_range.1 m)).trans o,n]
    have u:AA a r=0 := z 2 two_ne_zero
    have v:=(Ad a r).deriv;rw [z 1 one_ne_zero] at v
    --> v : deriv (AA a) r = -2 * 0
    simp [gg,u,v,o.not_gt,neg_div]
  --> o : r < L
  let n:=⌊r/(L/1048576)⌋₊
  have b:n<1048576 := (Nat.floor_lt (by positivity)).2 ((div_lt_iff₀ (by positivity)).2 (by push_cast;/-> ⊢ r < 1048576 * (L / 1048576) -/ linarith))
  have u:xx L n ≤ r := (le_div_iff₀ (by positivity)).1 (Nat.floor_le (by positivity))
  have v:r ≤ xx L (n+1) := (div_le_iff₀ (by positivity)).1 (Nat.lt_succ_floor _).le
  have w:xx L (n+1) ≤ L := by
    have:((n+1:ℕ):ℝ) ≤ 1048576 := by exact_mod_cast b
    unfold xx;/-> ⊢ ↑(n + 1) * (L / 1048576) ≤ L -/ nlinarith
  obtain ⟨h1,h2,h3⟩:=h n b
  --> h1 : 0 ≤ lo a 2 (xx L n) (xx L (n + 1));  h2 : 0 ≤ lo a 1 (xx L n) (xx L (n + 1))
  --> h3 : Z ≤ cell a (xx L n) (xx L (n + 1)) (T (xx L (n + 1)))
  clear h
  generalize xx L n=x at *;generalize xx L (n+1)=y at *
  --> x : ℝ;  u : x ≤ r;  y : ℝ;  v : r ≤ y;  w : y ≤ L;  h1 : 0 ≤ lo a 2 x y;  h2 : 0 ≤ lo a 1 x y
  --> h3 : Z ≤ cell a x y (T y)
  have e:_ ≤ AA a r ∧ AA a r ≤ _ := enc a 2 u v
  --> e : lo a 2 x y ≤ AA a r ∧ AA a r ≤ hi a 2 x y
  have f:=enc a 1 u v
  --> f : lo a 1 x y ≤ ∑ j ∈ Finset.range (nk a), wt a j * max (kn a j - r) 0 ^ 1 ∧ ∑ j ∈ Finset.range (nk a), wt a j * max (kn a j - r) 0 ^ 1 ≤ hi a 1 x y
  have d:=(Ad a r).deriv
  --> d : deriv (AA a) r = -2 * ∑ j ∈ Finset.range (nk a), wt a j * max (kn a j - r) 0 ^ 1
  refine ⟨⟨h1.trans e.1,by linarith⟩,fun q=>(o.not_ge q).elim,fun _=>⟨y,v,w,?_⟩⟩
  --> ⊢ T y ≤ gg (AA a) Z r
  simp only [cell,le_min_iff] at h3
  --> h3 : Z ≤ lo a 2 x y - (T y + hi a 1 x y + hi a 2 x y ^ 2 / 2) * x ∧ Z ≤ lo a 2 x y - (T y + hi a 1 x y + hi a 2 x y ^ 2 / 2) * y
  have s:=pow_le_pow_left₀ (h1.trans e.1) e.2 2
  --> s : AA a r ^ 2 ≤ hi a 2 x y ^ 2
  have:T y+hi a 1 x y+hi a 2 x y^2/2 ≤ (AA a r-Z)/r := by
    rw [le_div_iff₀ p]
    --> ⊢ (T y + hi a 1 x y + hi a 2 x y ^ 2 / 2) * r ≤ AA a r - Z
    generalize T y+hi a 1 x y+hi a 2 x y^2/2=q at *
    --> q : ℝ;  h3 : Z ≤ lo a 2 x y - q * x ∧ Z ≤ lo a 2 x y - q * y  ⊢ q * r ≤ AA a r - Z
    rcases le_total 0 q with z|z <;> nlinarith only [z,h3.1,h3.2,e.1,u,v]
  unfold gg;/-> ⊢ T y ≤ deriv (AA a) r / 2 + (AA a r - Z) / r - AA a r ^ 2 / 2 -/ linarith
lemma uup (r s:ℝ) (h:0<r+s) : uu r+uu s ≤ 1/(r+s) := by
  have a:2*1.090262-1.090262^2*(r+s) ≤ 1/(r+s) := by rw [le_div_iff₀ h];/-> ⊢ (2 * 1.090262 - 1.090262 ^ 2 * (r + s)) * (r + s) ≤ 1 -/ nlinarith [sq_nonneg (1.090262*(r+s)-1)]
  have b:=one_div_pos.2 h
  --> b : 0 < 1 / (r + s)
  simp only [uu,max_def,min_def];split_ifs <;> linarith
lemma low (F:Facts) {f} (s:MM.IsState f) : 5*(-11.171)+NR ≤ MM.energy f := by
  obtain ⟨-,-,-,-,a,b,c,d,-⟩:=F
  --> a : ∀ j < nk 0, kn 0 j ≤ 1.29248046875
  --> b : ∀ n < 1048576, 0 ≤ lo 0 2 (xx 1.29248046875 n) (xx 1.29248046875 (n + 1)) ∧ 0 ≤ lo 0 1 (xx 1.29248046875 n) (xx 1.29248046875 (n + 1)) ∧ 5 ≤ cell 0 (xx 1.29248046875 n) (xx 1.29248046875 (n + 1)) (tb (xx 1.29248046875 (n + 1)))
  --> c : ∀ j < nk 1, kn 1 j ≤ 0.59619140625
  --> d : ∀ n < 1048576, 0 ≤ lo 1 2 (xx 0.59619140625 n) (xx 0.59619140625 (n + 1)) ∧ 0 ≤ lo 1 1 (xx 0.59619140625 n) (xx 0.59619140625 (n + 1)) ∧ 1 ≤ cell 1 (xx 0.59619140625 n) (xx 0.59619140625 (n + 1)) (-3.1077)
  have B:=rad tb (by norm_num) a b
  --> B : ∀ (r : ℝ), 0 < r → (0 ≤ AA 0 r ∧ deriv (AA 0) r ≤ 0) ∧ (1.29248046875 ≤ r → AA 0 r = 0 ∧ gg (AA 0) 5 r = -(5 / r)) ∧ (r < 1.29248046875 → ∃ y, r ≤ y ∧ y ≤ 1.29248046875 ∧ tb y ≤ gg (AA 0) 5 r)
  have H:=rad (fun _=> -3.1077) (by norm_num) c d
  --> H : ∀ (r : ℝ), 0 < r → (0 ≤ AA 1 r ∧ deriv (AA 1) r ≤ 0) ∧ (0.59619140625 ≤ r → AA 1 r = 0 ∧ gg (AA 1) 1 r = -(1 / r)) ∧ (r < 0.59619140625 → ∃ y, r ≤ y ∧ y ≤ 0.59619140625 ∧ -3.1077 ≤ gg (AA 1) 1 r)
  clear a b c d
  refine lower ![AA 0,AA 1,AA 1,AA 1] uu _ (fun a=>by fin_cases a <;> exact Ac _) (fun a r p=>by fin_cases a;exacts [(B r p).1,(H r p).1,(H r p).1,(H r p).1]) uup (fun r p t=>?_) s
  --> r : Fin 4 → ℝ;  p : ∀ (a : Fin 4), 0 < r a;  t : ∀ (a b : Fin 4), ‖RR a - RR b‖ ≤ r a + r b
  --> ⊢ (∀ (a b : Fin 4), a < b → ![AA 0, AA 1, AA 1, AA 1] a (r a) = 0 ∨ ![AA 0, AA 1, AA 1, AA 1] b (r b) = 0) ∧ -11.171 ≤ ∑ a, gg (![AA 0, AA 1, AA 1, AA 1] a) (ZZ a) (r a) + 4 * uu (r 0)
  have D (a b) (d:ℝ) (h:d^2 ≤ ‖RR a-RR b‖^2) : d ≤ r a+r b := (le_of_sq_le_sq h (norm_nonneg _)).trans (t a b)
  have:=D 0 1 1.889 (by simp [ns,RR,Fin.sum_univ_three] <;> norm_num)
  --> this : 1.889 ≤ r 0 + r 1
  have:=D 0 2 2.876 (by simp [ns,RR,Fin.sum_univ_three] <;> norm_num)
  --> this : 2.876 ≤ r 0 + r 2
  have:=D 0 3 4.322 (by simp [ns,RR,Fin.sum_univ_three] <;> norm_num)
  --> this : 4.322 ≤ r 0 + r 3
  have:=D 1 2 2.115 (by simp [ns,RR,Fin.sum_univ_three] <;> norm_num)
  --> this : 2.115 ≤ r 1 + r 2
  have:=D 1 3 4.12 (by simp [ns,RR,Fin.sum_univ_three] <;> norm_num)
  --> this : 4.12 ≤ r 1 + r 3
  have:=D 2 3 2.06 (by simp [ns,RR,Fin.sum_univ_three] <;> norm_num)

  --> this : 2.06 ≤ r 2 + r 3
  have B:=(B _ (p 0)).2
  --> B : (1.29248046875 ≤ r 0 → AA 0 (r 0) = 0 ∧ gg (AA 0) 5 (r 0) = -(5 / r 0)) ∧ (r 0 < 1.29248046875 → ∃ y, r 0 ≤ y ∧ y ≤ 1.29248046875 ∧ tb y ≤ gg (AA 0) 5 (r 0))
  have H (a) := (H _ (p a)).2
  --> H : ∀ (a : Fin 4), (0.59619140625 ≤ r a → AA 1 (r a) = 0 ∧ gg (AA 1) 1 (r a) = -(1 / r a)) ∧ (r a < 0.59619140625 → ∃ y, r a ≤ y ∧ y ≤ 0.59619140625 ∧ -3.1077 ≤ gg (AA 1) 1 (r a))
  constructor
  --> ⊢ ∀ (a b : Fin 4), a < b → ![AA 0, AA 1, AA 1, AA 1] a (r a) = 0 ∨ ![AA 0, AA 1, AA 1, AA 1] b (r b) = 0
  · have u (a) (h:1.889 ≤ r 0+r a) : AA 0 (r 0)=0∨AA 1 (r a)=0 := (le_total 1.29248046875 (r 0)).imp (fun h=>(B.1 h).1) fun k=>((H a).1 (by linarith)).1
    have v (a b) (h:2 ≤ r a+r b) : AA 1 (r a)=0∨AA 1 (r b)=0 := (le_total 0.59619140625 (r a)).imp (fun h=>((H a).1 h).1) fun k=>((H b).1 (by linarith)).1
    intro a b l
    --> a b : Fin 4;  l : a < b
    fin_cases a <;> fin_cases b <;> try exact absurd l (by decide)
    --> l : (fun i => i) ⟨0, ⋯⟩ < (fun i => i) ⟨1, ⋯⟩
    --> ⊢ ![AA 0, AA 1, AA 1, AA 1] ((fun i => i) ⟨0, ⋯⟩) (r ((fun i => i) ⟨0, ⋯⟩)) = 0 ∨ ![AA 0, AA 1, AA 1, AA 1] ((fun i => i) ⟨1, ⋯⟩) (r ((fun i => i) ⟨1, ⋯⟩)) = 0
    exacts [u 1 (by linarith),u 2 (by linarith),u 3 (by linarith),v 1 2 (by linarith),v 1 3 (by linarith),v 2 3 (by linarith)]
  --> ⊢ -11.171 ≤ ∑ a, gg (![AA 0, AA 1, AA 1, AA 1] a) (ZZ a) (r a) + 4 * uu (r 0)
  rw [Fin.sum_univ_four]
  --> ⊢ -11.171 ≤ gg (![AA 0, AA 1, AA 1, AA 1] 0) (ZZ 0) (r 0) + gg (![AA 0, AA 1, AA 1, AA 1] 1) (ZZ 1) (r 1) + gg (![AA 0, AA 1, AA 1, AA 1] 2) (ZZ 2) (r 2) + gg (![AA 0, AA 1, AA 1, AA 1] 3) (ZZ 3) (r 3) + 4 * uu (r 0)
  change _ ≤ gg (AA 0) 5 (r 0)+gg (AA 1) 1 (r 1)+gg (AA 1) 1 (r 2)+gg (AA 1) 1 (r 3)+_
  --> ⊢ -11.171 ≤ gg (AA 0) 5 (r 0) + gg (AA 1) 1 (r 1) + gg (AA 1) 1 (r 2) + gg (AA 1) 1 (r 3) + 4 * uu (r 0)
  have far (a) (d:ℝ) (h:0.59619140625 ≤ d) (k:d ≤ r a) : -(1/d) ≤ gg (AA 1) 1 (r a) := by
    rw [((H a).1 (h.trans k)).2];/-> ⊢ -(1 / d) ≤ -(1 / r a) -/ exact neg_le_neg (one_div_le_one_div_of_le (by linarith) k)
  rcases lt_or_ge (r 0) 1.29248046875 with o|o
  --> o : r 0 < 1.29248046875
  · obtain ⟨y,a,b,c⟩:=B.2 o
    --> y : ℝ;  a : r 0 ≤ y;  b : y ≤ 1.29248046875;  c : tb y ≤ gg (AA 0) 5 (r 0)
    have:uu y ≤ uu (r 0) := by unfold uu;/-> ⊢ max (-0.810071) (min 0.810071 (1.090262 - 1.090262 ^ 2 * y)) ≤ max (-0.810071) (min 0.810071 (1.090262 - 1.090262 ^ 2 * r 0)) -/ gcongr
    unfold tb at c
    --> c : -11.171 - 4 * uu y + 1 / (1.889 - y) + 1 / (2.876 - y) + 1 / (4.322 - y) ≤ gg (AA 0) 5 (r 0)
    linarith [far 1 (1.889-y) (by linarith) (by linarith),far 2 (2.876-y) (by linarith) (by linarith),far 3 (4.322-y) (by linarith) (by linarith)]
  --> o : 1.29248046875 ≤ r 0
  have al (a) : -3.1077 ≤ gg (AA 1) 1 (r a) := by
    rcases lt_or_ge (r a) 0.59619140625 with o|o
    --> o : r a < 0.59619140625
    · obtain ⟨_,_,_,h⟩:=(H a).2 o;/-> w✝ : ℝ;  left✝¹ : r a ≤ w✝;  left✝ : w✝ ≤ 0.59619140625;  h : -3.1077 ≤ gg (AA 1) 1 (r a) -/ exact h
    --> o : 0.59619140625 ≤ r a
    · linarith [far a _ le_rfl o]
  have u: -0.810071 ≤ uu (r 0) := le_max_left _ _
  have b (d:ℝ) (h:0<d) (k:d ≤ r 0) : -(5/d) ≤ gg (AA 0) 5 (r 0) := by rw [(B.1 o).2];/-> ⊢ -(5 / d) ≤ -(5 / r 0) -/ gcongr
  rcases le_total (r 1) 0.59619140625 with x|x
  --> x : r 1 ≤ 0.59619140625
  · linarith [b 1.29248046875 (by linarith) (by linarith),al 1,far 2 (2.115-0.59619140625) (by linarith) (by linarith),far 3 (4.12-0.59619140625) (by linarith) (by linarith)]
  --> x : 0.59619140625 ≤ r 1
  rcases le_total (r 2) 1 with y|y
  --> y : r 2 ≤ 1
  · linarith [b 1.876 (by linarith) (by linarith),al 2,far 1 1.115 (by linarith) (by linarith),far 3 1.06 (by linarith) (by linarith)]
  --> y : 1 ≤ r 2
  rcases le_total (r 3) 1.5 with z|z
  --> z : r 3 ≤ 1.5
  · linarith [b 2.8 (by linarith) (by linarith),al 3,far 1 2 (by linarith) (by linarith),far 2 1 (by linarith) (by linarith)]
  --> z : 1.5 ≤ r 3
  linarith [b 1.29248046875 (by linarith) (by linarith),far 1 0.59619140625 (by linarith) (by linarith),far 2 1 (by linarith) (by linarith),far 3 1.5 (by linarith) (by linarith)]
def CC (s:ℕ) : X := fun i=>WithLp.toLp 2 fun k=>ce s i k
lemma upp (F:Facts) (B:BddBelow (MM.energy '' {f|MM.IsState f})) : quantity ≤  -30.7623+NR := by
  obtain ⟨a,b,c,d,-⟩:=F
  --> a : ∀ s < size, ∀ i < 5, 0 < al s i
  --> b : ∀ i < 5, ∀ j < 5, i = j ∨ i / 3 ≠ j / 3 ∨ ∀ s < size, tau i j s < size ∧ tau i j (tau i j s) = s ∧ co (tau i j s) = -co s ∧ ∀ l < 5, al (tau i j s) (sw i j l) = al s l ∧ ∀ k < 3, ce (tau i j s) (sw i j l) k = ce s l k
  --> c : 0 < nrm
  --> d : ∑ s ∈ Finset.range size, ∑ t ∈ Finset.range size, co s * co t * ss s t * en s t ≤ -30.7623 * nrm
  obtain ⟨S,E⟩:=trial (n:=size) (fun s=>co s) (fun s i=>al s i) (fun s=>CC s) (fun s i=>a s s.2 i i.2) _ rfl
  --> S : HI (fun x => (∑ s, co ↑s * G (fun i => al ↑s ↑i) (CC ↑s) x) ^ 2) (∑ s, ∑ t, co ↑s * co ↑t * SS (fun i => al ↑s ↑i) (fun i => al ↑t ↑i) (CC ↑s) (CC ↑t))
  --> E : HI (fun x => kinetic MM.mass (fun x => ∑ s, co ↑s * G (fun i => al ↑s ↑i) (CC ↑s) x) x + MM.potential x * (∑ s, co ↑s * G (fun i => al ↑s ↑i) (CC ↑s) x) ^ 2) (∑ s, ∑ t, co ↑s * co ↑t * (SS (fun i => al ↑s ↑i) (fun i => al ↑t ↑i) (CC ↑s) (CC ↑t) * (EE (fun i => al ↑s ↑i) (fun i => al ↑t ↑i) (CC ↑s) (CC ↑t) + NR)))
  have e1 (s t) : SS (fun i=>al s i) (fun i=>al t i) (CC s) (CC t)=ss s t := by simp only [SS,ss,Finset.prod_range,CC]
  have R (a k) : RR a k=rr a k := by fin_cases a <;> fin_cases k <;> simp [RR,rr]
  have Z (a) : ZZ a=((if a.val=0 then 5 else 1:ℕ):ℝ) := by fin_cases a <;> simp [ZZ]
  have C:CB=cb := by ext v d;/-> v d : ℝ  ⊢ CB v d = cb v d -/ simp [CB,cb,boys]
  have e2 (s t) : EE (fun i=>al s i) (fun i=>al t i) (CC s) (CC t)=en s t := by
    simp only [EE,en,VV,PP,CC,ns,PiLp.sub_apply,R,Z,C,Finset.sum_range,←Finset.filter_gt_eq_Iio,Finset.sum_filter,Fin.lt_def]
  simp only [e1,e2] at S E
  --> S : HI (fun x => (∑ s, co ↑s * G (fun i => al ↑s ↑i) (CC ↑s) x) ^ 2) (∑ x, ∑ x_1, co ↑x * co ↑x_1 * ss ↑x ↑x_1)
  --> E : HI … (∑ x, ∑ x_1, co ↑x * co ↑x_1 * (ss ↑x ↑x_1 * (en ↑x ↑x_1 + NR)))
  simp only [nrm,Finset.sum_range] at c d
  --> c : 0 < ∑ i, ∑ i_1, co ↑i * co ↑i_1 * ss ↑i ↑i_1
  --> d : ∑ i, ∑ i_1, co ↑i * co ↑i_1 * ss ↑i ↑i_1 * en ↑i ↑i_1 ≤ -30.7623 * ∑ i, ∑ i_1, co ↑i * co ↑i_1 * ss ↑i ↑i_1
  refine (upper B (by fun_prop) ?_ S E c).trans ?_
  --> ⊢ Pauli 3 fun x => ∑ s, co ↑s * G (fun i => al ↑s ↑i) (CC ↑s) x
  · intro i j n u x
    --> i j : Fin 5;  n : i ≠ j;  u : ↑i < 3 ↔ ↑j < 3;  x : Fin 5 → Space
    --> ⊢ (fun x => …) (x ∘ ⇑(Equiv.swap i j)) = -(fun x => ∑ s, co ↑s * G (fun i => al ↑s ↑i) (CC ↑s) x) x
    have h:=((b i i.2 j j.2).resolve_left (by omega)).resolve_left (by omega)
    --> h : ∀ s < size, tau (↑i) (↑j) s < size ∧ tau (↑i) (↑j) (tau (↑i) (↑j) s) = s ∧ co (tau (↑i) (↑j) s) = -co s ∧ ∀ l < 5, al (tau (↑i) (↑j) s) (sw (↑i) (↑j) l) = al s l ∧ ∀ k < 3, ce (tau (↑i) (↑j) s) (sw (↑i) (↑j) l) k = ce s l k
    let T (s:Fin size) : Fin size := ⟨tau i j s,(h s s.2).1⟩
    have I:Function.Involutive T := fun s=>Fin.ext (h s s.2).2.1
    have w (l:Fin 5) : (Equiv.swap i j l).val=sw i j l := by simp only [Equiv.swap_apply_def,sw,Fin.val_inj,apply_ite Fin.val]
    beta_reduce
    --> ⊢ ∑ s, co ↑s * G (fun i => al ↑s ↑i) (CC ↑s) (x ∘ ⇑(Equiv.swap i j)) = -…
    rw [←I.bijective.sum_comp,←Finset.sum_neg_distrib]
    --> ⊢ ∑ i_1, co ↑(T i_1) * G (fun i => al ↑(T i_1) ↑i) (CC ↑(T i_1)) (x ∘ ⇑(Equiv.swap i j)) = ∑ x_1, -(co ↑x_1 * G (fun i => al ↑x_1 ↑i) (CC ↑x_1) x)
    refine Finset.sum_congr rfl fun s _=>?_
    --> s : Fin size;  x✝ : s ∈ Finset.univ
    --> ⊢ co ↑(T s) * G (fun i => al ↑(T s) ↑i) (CC ↑(T s)) (x ∘ ⇑(Equiv.swap i j)) = -(co ↑s * G (fun i => al ↑s ↑i) (CC ↑s) x)
    obtain ⟨-,-,p,q⟩:=h s s.2
    --> p : co (tau ↑i ↑j ↑s) = -co ↑s
    --> q : ∀ l < 5, al (tau ↑i ↑j ↑s) (sw (↑i) (↑j) l) = al (↑s) l ∧ ∀ k < 3, ce (tau ↑i ↑j ↑s) (sw (↑i) (↑j) l) k = ce (↑s) l k
    simp only [T,p,neg_mul,G];congr 3
    --> ⊢ ∑ x_1, ∑ x_2, -(al (tau ↑i ↑j ↑s) ↑x_1 * (((x ∘ ⇑(Equiv.swap i j)) x_1).ofLp x_2 - (CC (tau ↑i ↑j ↑s) x_1).ofLp x_2) ^ 2) = ∑ x_1, ∑ x_2, -(al ↑s ↑x_1 * ((x x_1).ofLp x_2 - (CC (↑s) x_1).ofLp x_2) ^ 2)
    rw [←Equiv.sum_comp (Equiv.swap i j)]
    --> ⊢ ∑ i_1, ∑ x_1, -(al (tau ↑i ↑j ↑s) ↑((Equiv.swap i j) i_1) * (((x ∘ ⇑(Equiv.swap i j)) ((Equiv.swap i j) i_1)).ofLp x_1 - (CC (tau ↑i ↑j ↑s) ((Equiv.swap i j) i_1)).ofLp x_1) ^ 2) = …
    refine Finset.sum_congr rfl fun l _=>Finset.sum_congr rfl fun k _=>?_
    --> l : Fin 5;  x✝¹ : l ∈ Finset.univ;  k : Fin 3;  x✝ : k ∈ Finset.univ
    --> ⊢ -(al (tau ↑i ↑j ↑s) ↑((Equiv.swap i j) l) * (((x ∘ ⇑(Equiv.swap i j)) ((Equiv.swap i j) l)).ofLp k - (CC (tau ↑i ↑j ↑s) ((Equiv.swap i j) l)).ofLp k) ^ 2) = -(al ↑s ↑l * ((x l).ofLp k - (CC (↑s) l).ofLp k) ^ 2)
    simp [CC,w,(q l l.2).1,(q l l.2).2 k k.2]
  --> ⊢ (∑ x, ∑ x_1, co ↑x * co ↑x_1 * (ss ↑x ↑x_1 * (en ↑x ↑x_1 + NR))) / ∑ x, ∑ x_1, co ↑x * co ↑x_1 * ss ↑x ↑x_1 ≤ -30.7623 + NR
  rw [div_le_iff₀ c]
  --> ⊢ ∑ x, … ≤ (-30.7623 + NR) * ∑ i, ∑ i_1, co ↑i * co ↑i_1 * ss ↑i ↑i_1
  simp only [mul_add,←mul_assoc,Finset.sum_add_distrib,←Finset.sum_mul]
  --> ⊢ ∑ x, ∑ x_1, co ↑x * co ↑x_1 * ss ↑x ↑x_1 * en ↑x ↑x_1 + (∑ i, ∑ i_1, co ↑i * co ↑i_1 * ss ↑i ↑i_1) * NR ≤ …
  linarith only [d]
lemma nr : 6.741921 ≤ NR ∧ NR ≤ 6.741941 := by
  have q (a b) (l u:ℝ) (h:0<l ∧ 0<u ∧ l^2 ≤ 1/‖RR a-RR b‖^2 ∧ 1/‖RR a-RR b‖^2 ≤ u^2) : l ≤ ‖RR a-RR b‖⁻¹ ∧ ‖RR a-RR b‖⁻¹ ≤ u := by
    rw [one_div,←inv_pow] at h
    --> h : 0 < l ∧ 0 < u ∧ l ^ 2 ≤ ‖RR a - RR b‖⁻¹ ^ 2 ∧ ‖RR a - RR b‖⁻¹ ^ 2 ≤ u ^ 2
    exact ⟨le_of_sq_le_sq h.2.2.1 (by positivity),le_of_sq_le_sq h.2.2.2 h.2.1.le⟩
  rw [show NR=nuclearRepulsion [(5,RR 0),(1,RR 1),(1,RR 2),(1,RR 3)] from rfl]
  --> ⊢ 6.741921 ≤ nuclearRepulsion [(5, RR 0), (1, RR 1), (1, RR 2), (1, RR 3)] ∧ nuclearRepulsion [(5, RR 0), (1, RR 1), (1, RR 2), (1, RR 3)] ≤ 6.741941
  have:=q 0 1 0.52933157 0.52933177 (by simp [ns,RR,Fin.sum_univ_three] <;> norm_num)
  --> this : 0.52933157 ≤ ‖RR 0 - RR 1‖⁻¹ ∧ ‖RR 0 - RR 1‖⁻¹ ≤ 0.52933177
  have:=q 0 2 0.34763949 0.34763969 (by simp [ns,RR,Fin.sum_univ_three] <;> norm_num)
  --> this : 0.34763949 ≤ ‖RR 0 - RR 2‖⁻¹ ∧ ‖RR 0 - RR 2‖⁻¹ ≤ 0.34763969
  have:=q 0 3 0.23133963 0.23133983 (by simp [ns,RR,Fin.sum_univ_three] <;> norm_num)
  --> this : 0.23133963 ≤ ‖RR 0 - RR 3‖⁻¹ ∧ ‖RR 0 - RR 3‖⁻¹ ≤ 0.23133983
  have:=q 1 2 0.47266882 0.47266902 (by simp [ns,RR,Fin.sum_univ_three] <;> norm_num)
  --> this : 0.47266882 ≤ ‖RR 1 - RR 2‖⁻¹ ∧ ‖RR 1 - RR 2‖⁻¹ ≤ 0.47266902
  have:=q 1 3 0.24232828 0.24232848 (by simp [ns,RR,Fin.sum_univ_three] <;> norm_num)
  --> this : 0.24232828 ≤ ‖RR 1 - RR 3‖⁻¹ ∧ ‖RR 1 - RR 3‖⁻¹ ≤ 0.24232848
  have:=q 2 3 0.48537841 0.48537861 (by simp [ns,RR,Fin.sum_univ_three] <;> norm_num)

  --> this : 0.48537841 ≤ ‖RR 2 - RR 3‖⁻¹ ∧ ‖RR 2 - RR 3‖⁻¹ ≤ 0.48537861
  simp only [nuclearRepulsion,List.map,List.sum_cons,List.sum_nil,div_eq_mul_inv]
  --> ⊢ 6.741921 ≤ 5 * 1 * ‖RR 0 - RR 1‖⁻¹ + (5 * 1 * ‖RR 0 - RR 2‖⁻¹ + (5 * 1 * ‖RR 0 - RR 3‖⁻¹ + 0)) + (1 * 1 * ‖RR 1 - RR 2‖⁻¹ + (1 * 1 * ‖RR 1 - RR 3‖⁻¹ + 0) + (1 * 1 * ‖RR 2 - RR 3‖⁻¹ + 0 + (0 + 0))) ∧ 5 * 1 * ‖RR 0 - RR 1‖⁻¹ + (5 * 1 * ‖RR 0 - RR 2‖⁻¹ + (5 * 1 * ‖RR 0 - RR 3‖⁻¹ + 0)) + (1 * 1 * ‖RR 1 - RR 2‖⁻¹ + (1 * 1 * ‖RR 1 - RR 3‖⁻¹ + 0) + (1 * 1 * ‖RR 2 - RR 3‖⁻¹ + 0 + (0 + 0))) ≤ 6.741941
  constructor <;> linarith
theorem main : Facts → Claim (-49.1132) ∧ ¬Claim (-24.0203) := by
  intro F
  --> F : Facts
  have l:∀e∈MM.energy '' {f|MM.IsState f},5*(-11.171)+NR ≤ e := by rintro _ ⟨f,s,rfl⟩;/-> f : (Fin 5 → Space) → ℝ;  s : f ∈ {f | MM.IsState f}  ⊢ 5 * -11.171 + NR ≤ MM.energy f -/ exact low F s
  have u:=upp F ⟨_,l⟩
  --> u : quantity ≤ -30.7623 + NR
  have n:=nr
  --> n : 6.741921 ≤ NR ∧ NR ≤ 6.741941
  have:_ ≤ quantity := le_csInf (Set.nonempty_iff_ne_empty.2 fun h=>by
    --> h : (molecule 5 3 nuclei).energy '' {ψ | (molecule 5 3 nuclei).IsState ψ} = ∅  ⊢ False
    have:quantity=0 := (congrArg sInf h).trans Real.sInf_empty
    linarith) l
  --> this : 5 * -11.171 + NR ≤ quantity
  unfold Claim;/-> ⊢ -49.1132 ≤ quantity ∧ ¬-24.0203 ≤ quantity -/ constructor <;> linarith
```
